# B₂H₆ with six protons moving: bounds proved in Lean

## Problem

I want rigorous lower and upper bounds on the lowest energy, in hartree, of the following system. Start from the cluster B₂H₆, and replace its hydrogen nuclei by six protons, treated quantum mechanically like the 16 electrons and free to go anywhere. The other nuclei stay fixed. The lowest energy is the infimum of the spectrum, whether or not the particles stay together. The Hamiltonian is the nonrelativistic Coulomb one for point charges, with no other interaction. Energies include the repulsion of the fixed nuclei. The Lean file below gives their positions in bohr, and the masses in electron masses. Any total spin is allowed: the file shares identical particles evenly among their spin projections, which loses no energy level.

## Result

The exact value is between -86.451042 and -52.499568. The bounds differ by 39% of the size of the lower one.

## The claim in Lean 4

```lean
import Mathlib

open MeasureTheory

abbrev Space := EuclideanSpace ℝ (Fin 3)

/-- `N` quantum particles: their masses, their potential energy, and a condition on their wave function. -/
structure Particles (N : ℕ) where
  mass : Fin N → ℝ
  potential : (Fin N → Space) → ℝ
  Allowed : ((Fin N → Space) → ℝ) → Prop

def Particles.IsState {N : ℕ} (S : Particles N) (ψ : (Fin N → Space) → ℝ) : Prop :=
  ContDiff ℝ (⊤ : ℕ∞) ψ ∧ HasCompactSupport ψ ∧ S.Allowed ψ ∧ ∫ x, ψ x ^ 2 = 1

noncomputable def kinetic {N : ℕ} (mass : Fin N → ℝ) (ψ : (Fin N → Space) → ℝ)
    (x : Fin N → Space) : ℝ :=
  ∑ i, ∑ k, fderiv ℝ ψ x (Pi.single i (EuclideanSpace.single k 1)) ^ 2 / (2 * mass i)

noncomputable def Particles.energy {N : ℕ} (S : Particles N) (ψ : (Fin N → Space) → ℝ) : ℝ :=
  ∫ x, (kinetic S.mass ψ x + S.potential x * ψ x ^ 2)

noncomputable def Particles.groundEnergy {N : ℕ} (S : Particles N) : ℝ :=
  sInf (S.energy '' {ψ | S.IsState ψ})

/-- The Pauli principle for electrons, of which the first `up` have spin up and the rest spin down. -/
def Pauli {N : ℕ} (up : ℕ) (ψ : (Fin N → Space) → ℝ) : Prop :=
  ∀ i j : Fin N, i ≠ j → (i.val < up ↔ j.val < up) → ∀ x, ψ (x ∘ Equiv.swap i j) = -ψ x

/-- The Coulomb energy of electrons at `x`, among nuclei given as (charge, position). -/
noncomputable def coulomb {N : ℕ} (nuclei : List (ℝ × Space)) (x : Fin N → Space) : ℝ :=
  ∑ i, ((∑ j ∈ Finset.Iio i, 1 / ‖x i - x j‖) - (nuclei.map fun n => n.1 / ‖x i - n.2‖).sum)

/-- The Coulomb repulsion of the nuclei, with each pair counted once. -/
noncomputable def nuclearRepulsion : List (ℝ × Space) → ℝ
  | [] => 0
  | n :: rest => (rest.map fun m => n.1 * m.1 / ‖n.2 - m.2‖).sum + nuclearRepulsion rest

/-- `N` electrons, `up` of them with spin up, among fixed nuclei. -/
noncomputable def molecule (N up : ℕ) (nuclei : List (ℝ × Space)) : Particles N where
  mass _ := 1
  potential x := coulomb nuclei x + nuclearRepulsion nuclei
  Allowed := Pauli up

/-- The same particles, with a further condition on their wave function. -/
def Particles.restrict {N : ℕ} (S : Particles N) (P : ((Fin N → Space) → ℝ) → Prop) : Particles N :=
  { S with Allowed := fun ψ => S.Allowed ψ ∧ P ψ }

/-- The same particles, with `V` added to their potential energy. -/
def Particles.perturb {N : ℕ} (S : Particles N) (V : (Fin N → Space) → ℝ) : Particles N :=
  { S with potential := fun x => S.potential x + V x }

/-- The energy levels, by the min-max principle. They are counted from 0, with multiplicity. -/
noncomputable def Particles.level {N : ℕ} (S : Particles N) (k : ℕ) : ℝ :=
  sInf {E | ∃ ψ : Fin (k + 1) → (Fin N → Space) → ℝ, ∀ c : Fin (k + 1) → ℝ, ∑ a, c a ^ 2 = 1 →
    S.IsState (∑ a, c a • ψ a) ∧ S.energy (∑ a, c a • ψ a) ≤ E}

noncomputable def mean {N : ℕ} (f ψ : (Fin N → Space) → ℝ) : ℝ :=
  ∫ x, f x * ψ x ^ 2

/-- The value of `A` in the ground state, or its least value if there are several: the lower limit of
`A ψ` as the energy of `ψ` tends to the lowest. -/
noncomputable def Particles.groundValue {N : ℕ} (S : Particles N) (A : ((Fin N → Space) → ℝ) → ℝ) : ℝ :=
  sSup {a | ∃ ε > 0, ∀ ψ, S.IsState ψ → S.energy ψ ≤ S.groundEnergy + ε → a ≤ A ψ}

/-- Moving point charges, among any fixed nuclei. Particles with the same label are identical and have
the same spin projection. They are bosons if that label is in `bosons`, and otherwise fermions. -/
noncomputable def moving (N : ℕ) (mass charge : Fin N → ℝ) (label : Fin N → ℕ) (bosons : List ℕ)
    (fixed : List (ℝ × Space)) : Particles N where
  mass := mass
  potential x := (∑ i, ((∑ j ∈ Finset.Iio i, charge i * charge j / ‖x i - x j‖) +
    (fixed.map fun n => charge i * n.1 / ‖x i - n.2‖).sum)) + nuclearRepulsion fixed
  Allowed ψ := ∀ i j, i ≠ j → label i = label j →
    ∀ x, ψ (x ∘ Equiv.swap i j) = if label i ∈ bosons then ψ x else -ψ x

noncomputable def nuclei : List (ℝ × Space) :=
  [(5, !₂[0.004, 0, 2.831]), (5, !₂[-0.004, 0, -2.763])]

noncomputable def particles : Particles 22 :=
  moving 22
    (mass := ![1, 1, 1, 1, 1, 1, 1, 1, 1, 1, 1, 1, 1, 1, 1, 1, 1836.15267, 1836.15267, 1836.15267,
      1836.15267, 1836.15267, 1836.15267])
    (charge := ![-1, -1, -1, -1, -1, -1, -1, -1, -1, -1, -1, -1, -1, -1, -1, -1, 1, 1, 1, 1, 1, 1])
    (label := ![0, 0, 0, 0, 0, 0, 0, 0, 1, 1, 1, 1, 1, 1, 1, 1, 2, 2, 2, 3, 3, 3])
    (bosons := []) (fixed := nuclei)

noncomputable def quantity : ℝ :=
  particles.groundEnergy

def Claim (bound : ℝ) : Prop :=
  bound ≤ quantity
```

## Numerical facts

These assertions were checked in ball arithmetic. The proof assumes them, as the proposition `Facts` about exact real numbers, with their definitions in the namespace `Numerics`. A body of `...` stands for an array in the certificate.

```python
bits = 64
def fa(i: Nat) -> Real: ...
def fw(x: Nat, i: Nat) -> Real: ...
def pa(i: Nat) -> Real: ...
def pc(s: Nat, i: Nat) -> Real: ...
def ee(s: Nat) -> Real: ...
def kk(s: Nat) -> Real: ...
def hh(s: Nat) -> Real: ...
def zz(s: Nat) -> Real: ...
def c0() -> Real: ...
def ba(p: Nat, i: Nat) -> Real: ...
def bz(p: Nat, i: Nat) -> Real: ...
def bo(p: Nat, i: Nat) -> Real: ...
def fc(i: Nat) -> Real: ...
def tx(n: Nat, p: Nat, j: Nat, i: Nat) -> Real: ...
def cb(n: Nat, p: Nat) -> Real: ...
def rb(s: Nat, l: Nat, i: Nat) -> Real: ...
def rz(s: Nat, l: Nat, k: Nat) -> Nat: ...
def ua(i: Nat) -> Real: ...
def uc(i: Nat, k: Nat) -> Real: ...
def uo(i: Nat, a: Nat) -> Real: ...
assert all(0 < fa(i) and 0 < pa(i) for i in range(14))
def gn(a: Real) -> Real:
    return sqrt(pi/a)**3
def gl(f: Nat) -> Nat:
    return 196 if f < 9 else 14
@table(11,196)
def gc(f: Nat, k: Nat) -> Real:
    return fw(f//3,k//14)*fw(f%3,k%14)*gn(fa(k//14)+fa(k%14)) if f < 9 else pc(f-9,k%14)
@table(11,196)
def gx(f: Nat, k: Nat) -> Real:
    return fa(k//14)*fa(k%14)/(fa(k//14)+fa(k%14)) if f < 9 else pa(k%14)
def eh(a: Real, h: Real) -> Real:
    return exp(-a*h**2) if 0 < h else 0
def low(f: Nat, l: Real, h: Real) -> Real:
    return sum(min(gc(f,k)*exp(-gx(f,k)*l**2),gc(f,k)*eh(gx(f,k),h)) for k in range(gl(f)))
def upp(f: Nat, l: Real, h: Real) -> Real:
    return sum(max(gc(f,k)*exp(-gx(f,k)*l**2),gc(f,k)*eh(gx(f,k),h)) for k in range(gl(f)))
def gs(f: Nat, r: Real) -> Real:
    return sum(gc(f,k)*exp(-gx(f,k)*r**2) for k in range(gl(f)))
def gab(f: Nat) -> Real:
    return sum(abs(gc(f,k)) for k in range(gl(f)))
def gmo(f: Nat) -> Real:
    return sum(abs(gc(f,k))/gx(f,k) for k in range(gl(f)))
@table(210002)
def lo(i: Nat) -> Real:
    return 0 if i == 0 else 0.00001*1.0001**i
def hi(i: Nat) -> Real:
    return lo(i+1) if i < 210000 else 0
def iv(h: Real) -> Real:
    return 1/h if 0 < h else 0
assert all(upp(0,lo(i),hi(i)) <= iv(hi(i))+zz(2) and upp(4,lo(i),hi(i)) <= iv(hi(i))+zz(2) and upp(5,lo(i),hi(i)) <= 5*iv(hi(i))+zz(3) for i in range(210001))
def rem(z: Real, e: Real, l: Real, h: Real) -> Real:
    return 0 if 0 < h and z*h <= e else (z/l-e*iv(h)**2 if 0 < l else z**2/(4*e))
def mn2(a: Real, b: Real, x: Real) -> Real:
    return min(a*x,b*x)
def dil(f: Nat, i: Nat, j: Nat) -> Real:
    return mn2(1+j/4000,1+(real(j)+1)/4000,low(f,(1+j/4000)*lo(i),(1+(real(j)+1)/4000)*hi(i)))
def wt(h: Real) -> Real:
    return max(0,1-0.07885*h**2/2)**2 if 0 < h else 0
def mw(w: Real, x: Real) -> Real:
    return min(w*x,x)
@table(210001)
def nB(i: Nat) -> Real:
    return rem(5,hh(0),lo(i),hi(i))-low(2,lo(i),hi(i))
@table(210001)
def nC(i: Nat) -> Real:
    return rem(6,hh(1),lo(i),hi(i))-6*low(1,lo(i),hi(i))
assert all(nB(i) <= zz(0)+mw(wt(hi(i)),dil(9,i,j)) and nC(i) <= zz(1)+dil(10,i,j) for i in range(210001) for j in range(20))
assert 0 < ee(0) and 0 < ee(1) and 0 < hh(0) and 0 < hh(1) and ee(0)+ee(1)+8*hh(0)+4*hh(1) <= 0.5
def bl(s: Nat, l: Nat, i: Nat) -> Real:
    return 500 if (0 < 2-s-l and i == rz(s,l,0)) or (1 < 2-s-l and i == rz(s,l,1)) else rb(s,l,i)
def ric(e: Real, m: Real, u: Real, l: Real, h: Real, x: Real, y: Real) -> Real:
    return e*(max((y-x)/(h-l)*l,(y-x)/(h-l)*h)+max(x+x**2,y+y**2)-m)+max(u*l**2,u*h**2)
assert all(ric(ee(s),real(l)*(real(l)+1),upp(9+s,i/10000,(real(i)+1)/10000)-kk(s),i/10000,(real(i)+1)/10000,bl(s,l,i),rb(s,l,i+1)) <= 0 for i in range(120000) for s in range(2) for l in range(3))
assert all(0 <= rb(s,l,120000) and upp(9+s,12,0) <= kk(s) for s in range(2) for l in range(3))
@table(2123)
def dd(n: Nat) -> Real:
    return 100/1.005**(n-2)
def on(n: Nat, s: Nat) -> Nat:
    return 0 if n+s == 1 else 1
def nb(p: Nat) -> Nat:
    return 52 if p == 0 else 13
def nt(n: Nat, p: Nat) -> Nat:
    return 3*on(n,0)+on(n,1) if p == 0 else on(n,0)
def cn(u: Nat) -> Nat:
    return 1 if u%4 < 2 else 14
def lp(u: Nat) -> Nat:
    return 1 if u%4 == 1 else 0
assert all(0 < ba(p,i) for p in range(2) for i in range(52))
assert all(0 <= fc(i) and bz(0,24+i) == 1 and bo(0,24+i) == 0 for i in range(21))
def bc(n: Nat, p: Nat, i: Nat) -> Real:
    return bz(p,i)*dd(n)+bo(p,i)
def ex(p: Nat, u: Nat, k: Nat) -> Real:
    return ba(p,u//4) if u%4 < 2 else ba(p,u//4)+pa(k)
@table(2122,2,208,14)
def ce(n: Nat, p: Nat, u: Nat, k: Nat) -> Real:
    return bc(n,p,u//4) if u%4 < 2 else (ba(p,u//4)*bc(n,p,u//4)+pa(k)*(real(u%4-2)*dd(n)))/(ba(p,u//4)+pa(k))
@table(2122,2,208,14)
def co(n: Nat, p: Nat, u: Nat, k: Nat) -> Real:
    return 1 if u%4 < 2 else pc(u%4-2,k)*exp(-(ba(p,u//4)*pa(k)/(ba(p,u//4)+pa(k)))*(bc(n,p,u//4)-real(u%4-2)*dd(n))**2)
@table(2,208,208,14,14)
def mu(p: Nat, u: Nat, v: Nat, k: Nat, l: Nat) -> Real:
    return -(ex(p,u,k)*ex(p,v,l)/(ex(p,u,k)+ex(p,v,l)))
@table(2,208,208,14,14)
def pre(p: Nat, u: Nat, v: Nat, k: Nat, l: Nat) -> Real:
    return gn(ex(p,u,k)+ex(p,v,l))/(2*(ex(p,u,k)+ex(p,v,l)))**p
def pol(p: Nat, l: Nat, m: Real, t: Real) -> Real:
    return exp(t) if l == 0 else exp(t)*(m*(4*t+6+4*real(p)) if l == 1 else m**2*(16*t**2+(5+2*real(p))*(16*t+12+8*real(p))))
def gr(n: Nat, p: Nat, u: Nat, v: Nat) -> Real:
    return sum(co(n,p,u,k)*sum(co(n,p,v,l)*(pre(p,u,v,k,l)*pol(p,lp(u)+lp(v),mu(p,u,v,k,l),mu(p,u,v,k,l)*(ce(n,p,u,k)-ce(n,p,v,l))**2)) for l in range(cn(v))) for k in range(cn(u)))
def xw(n: Nat, p: Nat, j: Nat, s: Nat, u: Nat) -> Real:
    return tx(n,p,j,52*s+u//4) if u%4 == 0 else 0
def xm(n: Nat, p: Nat, j: Nat, s: Nat, u: Nat) -> Real:
    return tx(n,p,j,52*s+u//4)*(kk(s) if u%4 == 0 else (-ee(s) if u%4 == 1 else (-real(on(n,s)) if u%4 == 2+s else 0)))
def xy(n: Nat, p: Nat, j: Nat) -> Real:
    return tx(n,p,j,104) if p == 0 else 0
def xf(u: Nat) -> Real:
    return fc(u//4-24) if u%4 == 0 and 24 <= u//4 and u//4 < 45 else 0
def xg(n: Nat, p: Nat, j: Nat, u: Nat) -> Real:
    return xm(n,p,j,0,u)+xm(n,p,j,1,u)+xy(n,p,j)*real(on(n,1))*xf(u)
def sec(n: Nat, p: Nat) -> Real:
    @table(4*nb(p),4*nb(p))
    def g(u: Nat, v: Nat) -> Real:
        return gr(n,p,u,v) if v <= u else 0
    def h(u: Nat, v: Nat) -> Real:
        return g(u,v) if v <= u else g(v,u)
    @table(nt(n,p),2,4*nb(p))
    def m(j: Nat, s: Nat, u: Nat) -> Real:
        return sum(h(u,v)*xw(n,p,j,s,v) for v in range(4*nb(p)))
    return max(sum(xg(n,p,j,u)*sum(h(u,v)*xg(n,p,j,v) for v in range(4*nb(p))) for j in range(nt(n,p)) for u in range(4*nb(p)))-cb(n,p), sum(abs(sum(xm(n,p,i,s,u)*m(j,s,u) for s in range(2) for u in range(4*nb(p)))+xy(n,p,i)*xy(n,p,j)+(1.0001 if i == j else 0)) for i in range(nt(n,p)) for j in range(nt(n,p)))-0.00001)
assert all(sec(n,p) <= 0 for n in range(2122) for p in range(2))
def cst(n: Nat) -> Real:
    return cb(n,0)+2*cb(n,1)
assert all(1.005*cst(n+2) <= c0()+3*(5*iv(dd(n+2))-upp(5,dd(n+3),dd(n+2))) for n in range(2120))
assert cst(0)+cst(1)+3*zz(3) <= c0() and dd(2122) <= 0.0026
kap = kk(0)+kk(1)+(pi/200)**2*(ee(0)+ee(1)+gmo(9)+gmo(10))
assert 0 <= kk(0) and 0 <= kk(1) and 1.005*(kk(0)+kk(1)) <= kap
DD = sqrt(31.2929)
assert (pi/(2*DD))**2 <= 0.07885
ff = sum(fc(i)*fc(j)*gn(ba(0,24+i)+ba(0,24+j)) for i in range(21) for j in range(21))
k1 = kap+0.07885*(ee(0)+ee(1))+2*zz(0)+zz(1)
KK = 8*k1+1.005**4*ff+2*c0()
assert show(8*(512+2*gab(2)+6*gab(1))+6*gab(5)) <= KK+15/0.0026
LL = 25/DD-2*KK-8*gs(0,0)-3*gs(4,0)-gs(8,0)-gs(8,DD)-135*zz(2)
assert -86.451042 <= show(LL)
assert all(0 < ua(a) for a in range(58))
def lab(i: Nat) -> Nat:
    return 0 if i < 8 else (1 if i < 16 else (2 if i < 19 else 3))
def chg(i: Nat) -> Real:
    return -1 if i < 16 else 1
def mas(i: Nat) -> Real:
    return 1 if i < 16 else 1836.15267
def um(a: Nat, b: Nat) -> Real:
    return ua(a)*ua(b)/(ua(a)+ua(b))
def ud(a: Nat, b: Nat) -> Real:
    return sum((uc(a,k)-uc(b,k))**2 for k in range(3))
@table(58,58)
def uS(a: Nat, b: Nat) -> Real:
    return exp(-um(a,b)*ud(a,b))*gn(ua(a)+ua(b))
@table(58,58,3)
def uP(a: Nat, b: Nat, k: Nat) -> Real:
    return (ua(a)*uc(a,k)+ua(b)*uc(b,k))/(ua(a)+ua(b))
def cou(a: Real, d: Real) -> Real:
    return 2*sqrt(a/pi)*boys(0,a*d)
def uV(a: Nat, b: Nat, x: Real, y: Real, z: Real) -> Real:
    return uS(a,b)*cou(ua(a)+ua(b),(uP(a,b,0)-x)**2+(uP(a,b,1)-y)**2+(uP(a,b,2)-z)**2)
def uT(a: Nat, b: Nat) -> Real:
    return uS(a,b)*um(a,b)*(6-4*um(a,b)*ud(a,b))
def uG(a: Nat, b: Nat, c: Nat, d: Nat) -> Real:
    return uS(a,b)*uS(c,d)*cou((ua(a)+ua(b))*(ua(c)+ua(d))/((ua(a)+ua(b))+(ua(c)+ua(d))),sum((uP(a,b,k)-uP(c,d,k))**2 for k in range(3)))
@table(23,22,58)
def uM(k: Nat, i: Nat, e: Nat) -> Real:
    return uo(i,e) if k == 0 else (uM(k-1,i,e)-sum(uM(k-1,i,a)*uM(k-1,k-1,b)*uS(a,b) for a in range(58) for b in range(58))/sum(uM(k-1,k-1,a)*uM(k-1,k-1,b)*uS(a,b) for a in range(58) for b in range(58))*uM(k-1,k-1,e) if k-1 < i and lab(i) == lab(k-1) else uM(k-1,i,e))
@table(22)
def uN(i: Nat) -> Real:
    return sum(uM(i,i,a)*uM(i,i,b)*uS(a,b) for a in range(58) for b in range(58))
assert all(0 < uN(i) for i in range(22))
@table(22,58)
def uC(i: Nat, a: Nat) -> Real:
    return uM(i,i,a)/sqrt(uN(i))
@table(22,22,58,58)
def uD(i: Nat, j: Nat, a: Nat, b: Nat) -> Real:
    return uC(i,a)*uC(j,b)
@table(58,58,58,58)
def uHH(a: Nat, b: Nat, c: Nat, d: Nat) -> Real:
    return uG(a,b,c,d) if b <= a and d <= c else 0
def uKK(a: Nat, b: Nat, c: Nat, d: Nat) -> Real:
    return uHH(a,b,c,d) if d <= c else uHH(a,b,d,c)
@table(58,58,22,22)
def uXX(a: Nat, b: Nat, k: Nat, l: Nat) -> Real:
    return sum(uD(k,l,c,d)*(uKK(a,b,c,d) if b <= a else uKK(b,a,c,d)) for c in range(58) for d in range(58)) if lab(k) == lab(l) else 0
def uW(i: Nat, j: Nat, k: Nat, l: Nat) -> Real:
    return sum(uD(i,j,a,b)*(uXX(a,b,k,l) if lab(k) == lab(l) else sum(uD(k,l,c,d)*uG(a,b,c,d) for c in range(58) for d in range(58))) for a in range(58) for b in range(58))
def oV(i: Nat, x: Real, y: Real, z: Real) -> Real:
    return sum(uD(i,i,a,b)*uV(a,b,x,y,z) for a in range(58) for b in range(58))
def oT(i: Nat) -> Real:
    return sum(uD(i,i,a,b)*uT(a,b) for a in range(58) for b in range(58))
UU = sum(oT(i)/(2*mas(i))+5*chg(i)*(oV(i,0.004,0,2.831)+oV(i,-0.004,0,-2.763))+sum(0 if i == j else chg(i)*chg(j)/2*(uW(i,i,j,j)-(uW(i,j,j,i) if lab(i) == lab(j) else 0)) for j in range(22)) for i in range(22))+25/DD
assert show(UU) < -52.499568
```

The certificate's arrays, by value or by size: fa = [14.0, 8.0, 4.5, 2.5, 1.4, 0.75, 0.35, 0.14, 0.05, 0.015, 0.004, 0.001, 0.0002, 2e-05]; fw: 3 × 14; pa = [0.12, 0.28, 0.65, 1.6, 4.5, 15.0, 55.0, 220.0, 950.0, 4300.0, 20000.0, 100000.0, 500000.0, 3000000.0]; pc: 2 × 14; ee = [0.2611857253428604, 0.23520574488729612]; kk = [0.0024509550815805976, 0.005]; hh = [0.0002822481948831481, 0.0003376359276945814]; ba: 2 × 52; bz: 2 × 52; bo: 2 × 52; fc: 21; tx: 2122 × 2 × 4 × 105; cb: 2122 × 2; rb: 2 × 3 × 120001; rz = [[[2043, 9144], [8518, 999999], [999999, 999999]], [[1620, 999999], [999999, 999999], [999999, 999999]]]; ua: 58; uc: 58 × 3; uo: 22 × 58; zz = [0.00812110132543018, 0.010143051511842588, 0.0006177837389667648, 6.977559963488856e-06]; c0 = 7.4565512705145105.

The calls to `show` printed:

```text
[4864.580577586091999719997 +/- 5.89e-15]
[-86.45104110014020311336669 +/- 4.62e-16]
[-52.49956824006662897338926 +/- 7.35e-10]
```

## Proof

Comments that start with `-->` or `/->` are Lean's own output: what is new in the first goal and its hypotheses before the next tactic, apart from very long entries. In them, … is a subterm that hasn't changed since that goal or hypothesis was last shown.

```lean
set_option maxHeartbeats 800000
set_option autoImplicit true
open MeasureTheory Finset Real Numerics
noncomputable section
section
section
variable {X Y : Type*} [MeasureSpace X] [MeasureSpace Y] {f g : X → ℝ} {a b : ℝ}
structure HI (f : X → ℝ) (a : ℝ) : Prop where
  i : Integrable f
  e : ∫ x, f x = a
lemma HI.of (h : Integrable f) : HI f (∫ x, f x) := ⟨h,rfl⟩
lemma HI.cg (h : HI f a) (h1 : ∀ x, f x = g x) (h2 : a = b) : HI g b := by
  rwa [← funext h1, ← h2]
lemma HI.add (h : HI f a) (k : HI g b) : HI (fun x => f x+g x) (a+b) :=
  ⟨h.i.add k.i, by rw [integral_add h.i k.i,h.e,k.e]⟩
lemma HI.sub (h : HI f a) (k : HI g b) : HI (fun x => f x-g x) (a-b) :=
  ⟨h.i.sub k.i, by rw [integral_sub h.i k.i,h.e,k.e]⟩
lemma HI.mul (h : HI f a) (c : ℝ) : HI (fun x => c*f x) (c*a) :=
  ⟨h.i.const_mul c, by rw [integral_const_mul,h.e]⟩
lemma HI.sum {ι} (s : Finset ι) {f : ι → X → ℝ} {a : ι → ℝ} (h : ∀ i ∈ s, HI (f i) (a i)) :
    HI (fun x => ∑ i ∈ s, f i x) (∑ i ∈ s, a i) := …  -- left out, as it's much like another proof
lemma HI.le (h : HI f a) (k : HI g b) (l : ∀ x, f x ≤ g x) : a ≤ b := by
  rw [← h.e,← k.e]; exact integral_mono h.i k.i l
lemma HI.ale (h : HI f a) (k : HI g b) (l : ∀ᵐ x, f x ≤ g x) : a ≤ b := by
  rw [← h.e,← k.e]; exact integral_mono_ae h.i k.i l
lemma HI.nn (h : HI f a) (l : ∀ x, 0 ≤ f x) : 0 ≤ a := h.e ▸ integral_nonneg l
lemma HI.comp (h : HI f a) {e : Y ≃ᵐ X} (m : MeasurePreserving e) : HI (fun y => f (e y)) a :=
  ⟨m.integrable_comp_of_integrable h.i, (m.integral_comp' f).trans h.e⟩
lemma HI.pi [SigmaFinite (volume : Measure X)] {ι} [Fintype ι] {f : ι → X → ℝ} {a : ι → ℝ} (h : ∀ i, HI (f i) (a i)) :
    HI (fun x : ι → X => ∏ i, f i (x i)) (∏ i, a i) := …  -- left out, as it's much like another proof
end
lemma HI.sh {f : Space → ℝ} {a} (c : Space) (h : HI (fun x => f (x+c)) a) : HI f a :=
  ⟨by simpa using h.i.comp_sub_right c, by rw [← h.e,integral_add_right_eq_self]⟩
lemma n2 (x : Space) : ‖x‖^2 = x 0^2+x 1^2+x 2^2 := by
  simp [EuclideanSpace.norm_sq_eq,Fin.sum_univ_three]
def mo (a : ℝ) : ℕ → ℝ
  | 0 => 1
  | 1 => 0
  | n+2 => (n+1)/(2*a)*mo a n
lemma mom1 {a : ℝ} (ha : 0<a) (n : ℕ) : HI (fun x : ℝ => x^n*exp (-a*x^2)) (mo a n*√(π/a)) := …  -- left out, as it's much like another proof
def G (a : ℝ) (c x : Space) : ℝ := exp (-a*‖x-c‖^2)
lemma mom3 {a : ℝ} (ha : 0<a) (i j k : ℕ) : HI (fun x : Space => x 0^i*x 1^j*x 2^k*G a 0 x) (mo a i*mo a j*mo a k*gn a) := by
  refine ((HI.pi fun t => mom1 ha (![i,j,k] t)).comp (EuclideanSpace.volume_preserving_symm_measurableEquiv_toLp (Fin 3))).cg (fun x => ?_) ?_
  --> x : WithLp 2 (Fin 3 → ℝ)
  --> ⊢ ∏ i_1, (MeasurableEquiv.toLp 2 (Fin 3 → ℝ)).symm x i_1 ^ ![i, j, k] i_1 * rexp (-a * (MeasurableEquiv.toLp 2 (Fin 3 → ℝ)).symm x i_1 ^ 2) = …
  · simp [Fin.prod_univ_three,G,n2,mul_add,exp_add]; /-> ⊢ x.ofLp 0 ^ i * rexp (-(a * x.ofLp 0 ^ 2)) * (x.ofLp 1 ^ j * rexp (-(a * x.ofLp 1 ^ 2))) * (x.ofLp 2 ^ k * rexp (-(a * x.ofLp 2 ^ 2))) = … * (rexp (-(a * x.ofLp 0 ^ 2)) * rexp (-(a * x.ofLp 1 ^ 2)) * rexp (-(a * x.ofLp 2 ^ 2))) -/ ring
  --> ⊢ ∏ i_1, mo a (![i, j, k] i_1) * √(π / a) = mo a i * mo a j * mo a k * gn a
  · simp only [Fin.prod_univ_three,gn,Matrix.cons_val]; /-> ⊢ mo a i * √(π / a) * (mo a j * √(π / a)) * (mo a k * √(π / a)) = mo a i * mo a j * mo a k * √(π / a) ^ 3 -/ ring
lemma Gi {a : ℝ} (ha : 0<a) (c) : HI (G a c) (gn a) :=
  .sh c ((mom3 ha 0 0 0).cg (by simp [G]) (by simp [mo]))
def mid (a b : ℝ) (c d : Space) : Space := (a+b)⁻¹ • (a • c+b • d)
lemma GG {a b : ℝ} (h : 0<a+b) (c d x) : G a c x*G b d x = exp (-(a*b/(a+b))*‖c-d‖^2)*G (a+b) (mid a b c d) x := by
  simp only [G,← exp_add]; congr 1; simp [n2,mid]; field_simp; ring
lemma GGi {a b : ℝ} (h : 0<a+b) (c d) : HI (fun x => G a c x*G b d x) (exp (-(a*b/(a+b))*‖c-d‖^2)*gn (a+b)) := by
  simp only [GG h]; /-> ⊢ HI (fun x => … * G (a + b) (mid a b c d) x) (rexp (-(a * b / (a + b)) * ‖c - d‖ ^ 2) * gn (a + b)) -/ exact (Gi h _).mul _
def ev (k : Fin 3) : Space := EuclideanSpace.single k 1
@[simp] lemma ev_ap (k j) : ev k j = if j=k then 1 else 0 := by simp [ev]
@[simp] lemma ev_n (k) : ‖ev k‖=1 := by simp [ev]
section
variable {E : Type*} [NormedAddCommGroup E] [NormedSpace ℝ E] {f g : E → ℝ} {v x : E}
def D (v : E) (f : E → ℝ) (x : E) : ℝ := fderiv ℝ f x v
notation "Sm" => ContDiff ℝ ((⊤ : ℕ∞) : WithTop ℕ∞)
lemma ContDiff.df (h : Sm f) : Differentiable ℝ f := h.differentiable (by simp)
@[fun_prop] lemma ContDiff.d (h : Sm f) (v : E) : Sm (D v f) :=
  (h.fderiv_right (by simp)).clm_apply contDiff_const
lemma Dline (h : Sm f) (x v : E) : HasDerivAt (fun t : ℝ => f (x+t • v)) (D v f x) 0 := (h.df x).hasFDerivAt.hasLineDerivAt v
lemma Dmul (h : Sm f) (k : Sm g) : D v (fun x => f x*g x) x = D v f x*g x+f x*D v g x := by
  simp [D,fderiv_fun_mul (h.df x) (k.df x)]; ring
lemma Dadd (h : Sm f) (k : Sm g) : D v (fun x => f x+g x) x = D v f x+D v g x := by
  simp [D,fderiv_fun_add (h.df x) (k.df x)]
@[simp] lemma Dc (c : ℝ) : D v (fun _ => c) x = 0 := by simp [D]
lemma Dcm (h : Sm f) (c : ℝ) : D v (fun x => c*f x) x = c*D v f x := by simp [Dmul contDiff_const h]
lemma Dcomp (h : Sm f) {u : ℝ → ℝ} {d} (k : HasDerivAt u d (f x)) : D v (fun x => u (f x)) x = d*D v f x :=
  congrArg (· v) (k.comp_hasFDerivAt x (h.df x).hasFDerivAt).fderiv
structure Te (f : E → ℝ) : Prop where
  s : Sm f
  k : HasCompactSupport f
lemma Te.c (h : Te f) : Continuous f := h.s.continuous
lemma Te.d (h : Te f) (v) : Te (D v f) := ⟨h.s.d v,h.k.fderiv_apply ℝ v⟩
lemma Te.mul (h : Te f) (k : Sm g) : Te (fun x => g x*f x) := ⟨k.mul h.s,h.k.mul_left⟩
variable [MeasureSpace E] [BorelSpace E] [FiniteDimensional ℝ E] [(volume : Measure E).IsAddHaarMeasure]
lemma Te.i (h : Te f) (k : Continuous g) : Integrable (fun x => g x*f x) :=
  (k.mul h.c).integrable_of_hasCompactSupport h.k.mul_left
lemma Te.i2 (h : Te f) (k : Continuous g) : HI (fun x => g x*f x^2) (∫ x, g x*f x^2) := .of <| by
  --> ⊢ Integrable (fun x => g x * f x ^ 2) volume
  simpa [sq,mul_assoc] using h.i (k.mul h.c)
lemma Te.sq (h : Te f) : HI (fun x => f x^2) (∫ x, f x^2) := by simpa using h.i2 (g:=fun _ => 1) continuous_const
lemma Te.l2 (h : Te f) : MemLp f 2 := h.c.memLp_of_hasCompactSupport h.k
lemma ibp (h : Sm f) (k : Sm g) (a : Integrable fun x => D v f x*g x) (b : Integrable fun x => f x*D v g x)
    (c : Integrable fun x => f x*g x) : ∫ x, f x*D v g x = -∫ x, D v f x*g x :=
  integral_mul_fderiv_eq_neg_fderiv_mul_of_integrable a b c (fun x _ => h.df x) (fun x _ => k.df x)
lemma vf (h : Te f) (k : Sm g) (v) : ∫ x, (2*D v g x-g x^2)*f x^2 ≤ 4*∫ x, D v f x^2 := by
  have t := h.mul h.s
  --> t : Te fun x => f x * f x
  have c := k.continuous
  --> c : Continuous g
  have d := (k.d v).continuous
  --> d : Continuous (D v g)
  have e := ibp k t.s (t.i d) ((t.d v).i c) (t.i c)
  --> e : ∫ (x : E), g x * D v (fun x => f x * f x) x = -∫ (x : E), D v g x * (f x * f x)
  have := (h.i2 (g:=fun x => 2*D v g x-g x^2) (by fun_prop)).le (((h.d v).sq.mul 4).add (((HI.of (t.i d)).add (.of ((t.d v).i c))).mul 2)) (fun x => by
    --> x : E
    --> ⊢ (2 * D v g x - g x ^ 2) * f x ^ 2 ≤ 4 * D v f x ^ 2 + 2 * (D v g x * (f x * f x) + g x * D v (fun x => f x * f x) x)
    rw [Dmul h.s h.s]; /-> ⊢ (2 * D v g x - g x ^ 2) * f x ^ 2 ≤ 4 * D v f x ^ 2 + 2 * (D v g x * (f x * f x) + g x * (D v f x * f x + f x * D v f x)) -/ nlinarith [sq_nonneg (2*D v f x+g x*f x)])
  --> this : ∫ (x : E), (2 * D v g x - g x ^ 2) * f x ^ 2 ≤ (4 * ∫ (x : E), D v f x ^ 2) + 2 * ((∫ (x : E), D v g x * (f x * f x)) + ∫ (x : E), g x * D v (fun x => f x * f x) x)
  linarith
lemma hardy (h : Te f) (y : E → Space) (hy : Sm y) (v : Fin 3 → E) (hv : ∀ x k (t : ℝ), y (x+t • v k)=y x+t • ev k) :
    Integrable (fun x => f x^2/‖y x‖^2) ∧ ∫ x, f x^2/‖y x‖^2 ≤ 4*∑ k, ∫ x, D (v k) f x^2 := by
  have c := h.c
  --> c : Continuous f
  have cy := hy.continuous
  --> cy : Continuous y
  have A (e : ℝ) (he : 0<e) : ∫⁻ x, ENNReal.ofReal ((‖y x‖^2+e)⁻¹*f x^2) ≤ .ofReal (4*∑ k, ∫ x, D (v k) f x^2) := by
    have p (x) : ‖y x‖^2+e ≠ 0 := by positivity
    let g (k) (x) := y x k/(‖y x‖^2+e)
    have s (k) : Sm (g k) := (contDiff_euclidean.1 hy k).div ((hy.norm_sq ℝ).add contDiff_const) p
    have d (k x) : D (v k) (g k) x = (‖y x‖^2+e-2*y x k^2)/(‖y x‖^2+e)^2 := by
      refine (Dline (s k) x (v k)).unique ?_
      --> ⊢ HasDerivAt (fun t => g k (x + t • v k)) ((‖y x‖ ^ 2 + e - 2 * (y x).ofLp k ^ 2) / (‖y x‖ ^ 2 + e) ^ 2) 0
      have q (t : ℝ) : g k (x+t • v k) = (y x k+t)/((y x k+t)^2+(‖y x‖^2+e-y x k^2)) := by
        simp only [g,hv,n2]; congr 1; simp; /-> ⊢ (y x + t • ev k).ofLp 0 ^ 2 + (y x + t • ev k).ofLp 1 ^ 2 + (y x + t • ev k).ofLp 2 ^ 2 + e = ((y x).ofLp k + t) ^ 2 + ((y x).ofLp 0 ^ 2 + (y x).ofLp 1 ^ 2 + (y x).ofLp 2 ^ 2 + e - (y x).ofLp k ^ 2) -/ fin_cases k <;> simp <;> ring
      simp only [q]
      --> ⊢ HasDerivAt (fun t => ((y x).ofLp k + t) / (((y x).ofLp k + t) ^ 2 + (‖y x‖ ^ 2 + e - (y x).ofLp k ^ 2))) … 0
      have l := (hasDerivAt_id' (0:ℝ)).const_add (y x k)
      --> l : HasDerivAt (fun x_1 => (y x).ofLp k + x_1) 1 0
      exact (l.fun_div ((l.fun_pow 2).add_const _) (by simpa using p x)).congr_deriv (by simp; /-> ⊢ (‖y x‖ ^ 2 + e - (y x).ofLp k * (2 * (y x).ofLp k)) / (‖y x‖ ^ 2 + e) ^ 2 = … / (‖y x‖ ^ 2 + e) ^ 2 -/ ring)
    have I := h.i2 (g:=fun x => (‖y x‖^2+e)⁻¹) (Continuous.inv₀ (by fun_prop) p)
    --> I : HI (fun x => (‖y x‖ ^ 2 + e)⁻¹ * f x ^ 2) (∫ (x : E), (‖y x‖ ^ 2 + e)⁻¹ * f x ^ 2)
    rw [← ofReal_integral_eq_lintegral_ofReal I.i (ae_of_all _ fun x => by positivity),mul_sum]
    --> ⊢ ENNReal.ofReal (∫ (x : E), (‖y x‖ ^ 2 + e)⁻¹ * f x ^ 2) ≤ ENNReal.ofReal (∑ i, 4 * ∫ (x : E), D (v i) f x ^ 2)
    refine ENNReal.ofReal_le_ofReal (le_trans ?_ (sum_le_sum fun k _ => vf h (s k) (v k)))
    --> ⊢ ∫ (x : E), (‖y x‖ ^ 2 + e)⁻¹ * f x ^ 2 ≤ ∑ i, ∫ (x : E), (2 * D (v i) (g i) x - g i x ^ 2) * f x ^ 2
    refine I.le (HI.sum _ fun k _ => h.i2 ((continuous_const.mul ((s k).d _).continuous).sub ((s k).continuous.pow 2))) fun x => ?_
    --> x : E  ⊢ (‖y x‖ ^ 2 + e)⁻¹ * f x ^ 2 ≤ ∑ i, (2 * D (v i) (g i) x - g i x ^ 2) * f x ^ 2
    rw [← sum_mul]; gcongr
    --> ⊢ (‖y x‖ ^ 2 + e)⁻¹ ≤ ∑ i, (2 * D (v i) (g i) x - g i x ^ 2)
    simp only [d,Fin.sum_univ_three]; simp only [g]; field_simp; /-> ⊢ ‖y x‖ ^ 2 + e ≤ 2 * (‖y x‖ ^ 2 + e - 2 * (y x).ofLp 0 ^ 2) - (y x).ofLp 0 ^ 2 + (2 * (‖y x‖ ^ 2 + e - 2 * (y x).ofLp 1 ^ 2) - (y x).ofLp 1 ^ 2) + (2 * (‖y x‖ ^ 2 + e - 2 * (y x).ofLp 2 ^ 2) - (y x).ofLp 2 ^ 2) -/ linarith [n2 (y x)]
  have B : ∫⁻ x, ENNReal.ofReal (f x^2/‖y x‖^2) ≤ .ofReal (4*∑ k, ∫ x, D (v k) f x^2) := by
    refine le_trans (lintegral_mono fun x => ?_) ((lintegral_liminf_le (u:=Filter.atTop) (f:=fun (n:ℕ) x => ENNReal.ofReal ((‖y x‖^2+1/(n+1))⁻¹*f x^2)) (fun n => by fun_prop)).trans
      (Filter.liminf_le_of_frequently_le' (.of_forall fun n => A _ (by positivity))))
    --> x : E
    --> ⊢ … ≤ Filter.liminf (fun i => ENNReal.ofReal ((‖y x‖ ^ 2 + 1 / (↑i + 1))⁻¹ * f x ^ 2)) Filter.atTop
    by_cases z : ‖y x‖=0
    --> z : ‖y x‖ = 0
    · simp [z]
    --> z : ¬‖y x‖ = 0
    rw [(ENNReal.tendsto_ofReal (((tendsto_one_div_add_atTop_nhds_zero_nat.const_add (‖y x‖^2)).inv₀ (by positivity)).mul_const (f x^2))).liminf_eq]
    --> ⊢ ENNReal.ofReal (f x ^ 2 / ‖y x‖ ^ 2) ≤ ENNReal.ofReal ((‖y x‖ ^ 2 + 0)⁻¹ * f x ^ 2)
    simp [div_eq_inv_mul]
  have nn : 0 ≤ᵐ[volume] fun x => f x^2/‖y x‖^2 := ae_of_all _ fun x => by positivity
  have I : Integrable (fun x => f x^2/‖y x‖^2) := ⟨Measurable.aestronglyMeasurable (by fun_prop),(hasFiniteIntegral_iff_ofReal nn).2 (B.trans_lt ENNReal.ofReal_lt_top)⟩
  rw [← ofReal_integral_eq_lintegral_ofReal I nn] at B
  --> B : ENNReal.ofReal (∫ (x : E), f x ^ 2 / ‖y x‖ ^ 2) ≤ ENNReal.ofReal (4 * ∑ k, ∫ (x : E), D (v k) f x ^ 2)
  exact ⟨I,(ENNReal.ofReal_le_ofReal_iff (by positivity)).1 B⟩
lemma coulI (h : Te f) (y : E → Space) (hy : Sm y) (v : Fin 3 → E) (hv : ∀ x k (t : ℝ), y (x+t • v k)=y x+t • ev k) :
    Integrable (fun x => ‖y x‖⁻¹*f x^2) := by
  have c := h.c
  --> c : Continuous f
  have cy := hy.continuous
  --> cy : Continuous y
  refine ((hardy h y hy v hv).1.add h.sq.i).mono' (Measurable.aestronglyMeasurable (by fun_prop)) (ae_of_all _ fun x => ?_)
  --> x : E  ⊢ ‖‖y x‖⁻¹ * f x ^ 2‖ ≤ ((fun x => f x ^ 2 / ‖y x‖ ^ 2) + fun x => f x ^ 2) x
  rw [norm_of_nonneg (by positivity)]
  --> ⊢ ‖y x‖⁻¹ * f x ^ 2 ≤ ((fun x => f x ^ 2 / ‖y x‖ ^ 2) + fun x => f x ^ 2) x
  simp only [Pi.add_apply,div_eq_mul_inv,← inv_pow]
  --> ⊢ ‖y x‖⁻¹ * f x ^ 2 ≤ f x ^ 2 * ‖y x‖⁻¹ ^ 2 + f x ^ 2
  nlinarith [sq_nonneg (f x*(‖y x‖⁻¹-1/2)),sq_nonneg (f x)]
end
@[fun_prop] lemma smc (k : Fin 3) : Sm (fun x : Space => x k) := contDiff_euclidean.1 contDiff_id k
@[fun_prop] lemma smG (a c) : Sm (G a c) := (contDiff_const.mul ((contDiff_id.sub contDiff_const).norm_sq ℝ)).exp
lemma Dx (v x : Space) (k) : D v (fun x : Space => x k) x = v k :=
  congrArg (· v) (EuclideanSpace.proj k : Space →L[ℝ] ℝ).fderiv
lemma DG (a c k x) : D (ev k) (G a c) x = -2*a*(x k-c k)*G a c x := by
  have := ((((hasFDerivAt_id x).sub_const c).norm_sq).const_mul (-a)).exp.fderiv
  unfold D G; erw [this]; simp [ev,EuclideanSpace.inner_single_right]; ring
def ip (f g : Space → ℝ) := ∫ x, f x*g x
lemma ipI {f g : Space → ℝ} (h : MemLp f 2) (k : MemLp g 2) : HI (fun x => f x*g x) (ip f g) := .of (h.integrable_mul k)
lemma ipc (f g) : ip f g = ip g f := by simp [ip,mul_comm]
def TT (f g : Space → ℝ) := ∑ k, ip (D (ev k) f) (D (ev k) g)
structure H1 (f : Space → ℝ) : Prop where
  s : Sm f
  l : MemLp f 2
  d : ∀ k, MemLp (D (ev k) f) 2
lemma Te.h {f : Space → ℝ} (h : Te f) : H1 f := ⟨h.s,h.l2,fun _ => (h.d _).l2⟩
lemma Dsum {E : Type*} [NormedAddCommGroup E] [NormedSpace ℝ E] {ι} (s : Finset ι) (c : ι → ℝ) {f : ι → E → ℝ} (h : ∀ i ∈ s, Sm (f i)) (v) :
    D v (fun x => ∑ i ∈ s, c i*f i x) = fun x => ∑ i ∈ s, c i*D v (f i) x := by
  ext x
  --> x : E  ⊢ D v (fun x => ∑ i ∈ s, c i * f i x) x = ∑ i ∈ s, c i * D v (f i) x
  exact (Dline (ContDiff.sum fun i hi => contDiff_const.mul (h i hi)) x v).unique (HasDerivAt.fun_sum fun i hi => (Dline (h i hi) x v).const_mul _)
lemma H1.sum {ι} (s : Finset ι) (c : ι → ℝ) {f : ι → Space → ℝ} (h : ∀ i ∈ s, H1 (f i)) : H1 (fun x => ∑ i ∈ s, c i*f i x) :=
  ⟨ContDiff.sum fun i hi => contDiff_const.mul (h i hi).s,memLp_finset_sum _ fun i hi => (h i hi).l.const_mul _,fun k => by
    --> ⊢ MemLp (D (ev k) fun x => ∑ i ∈ s, c i * f i x) 2 volume
    rw [Dsum _ _ fun i hi => (h i hi).s]; /-> ⊢ MemLp (fun x => ∑ i ∈ s, c i * D (ev k) (f i) x) 2 volume -/ exact memLp_finset_sum _ fun i hi => ((h i hi).d k).const_mul _⟩
inductive Po : (Space → ℝ) → Prop
  | m (c : ℝ) (i j k : ℕ) : Po fun x => c*(x 0^i*x 1^j*x 2^k)
  | add {f g} : Po f → Po g → Po fun x => f x+g x
lemma Po.c (c : ℝ) : Po fun _ => c := by simpa using Po.m c 0 0 0
lemma Po.x (k) : Po fun x => x k := by
  fin_cases k
  --> ⊢ Po fun x => x.ofLp ((fun i => i) ⟨0, ⋯⟩)
  · simpa using Po.m 1 1 0 0
  --> ⊢ Po fun x => x.ofLp ((fun i => i) ⟨1, ⋯⟩)
  · simpa using Po.m 1 0 1 0
  --> ⊢ Po fun x => x.ofLp ((fun i => i) ⟨2, ⋯⟩)
  · simpa using Po.m 1 0 0 1
lemma Po.mul {f g} (h : Po f) (k : Po g) : Po fun x => f x*g x := by
  induction h with
  --> a✝¹ : Po f✝;  a✝ : Po g✝;  a : Po fun x => f✝ x * g x;  b : Po fun x => g✝ x * g x
  --> ⊢ Po fun x => (fun x => f✝ x + g✝ x) x * g x
  | add _ _ a b => simpa only [add_mul] using a.add b
  --> c : ℝ;  i j l : ℕ  ⊢ Po fun x => (fun x => c * (x.ofLp 0 ^ i * x.ofLp 1 ^ j * x.ofLp 2 ^ l)) x * g x
  | m c i j l => induction k with
    --> a✝¹ : Po f✝;  a✝ : Po g✝
    --> a : Po fun x => (fun x => c * (x.ofLp 0 ^ i * x.ofLp 1 ^ j * x.ofLp 2 ^ l)) x * f✝ x
    --> b : Po fun x => (fun x => c * (x.ofLp 0 ^ i * x.ofLp 1 ^ j * x.ofLp 2 ^ l)) x * g✝ x
    --> ⊢ Po fun x => (fun x => c * (x.ofLp 0 ^ i * x.ofLp 1 ^ j * x.ofLp 2 ^ l)) x * (fun x => f✝ x + g✝ x) x
    | add _ _ a b => simpa only [mul_add] using a.add b
    --> d : ℝ;  u v w : ℕ  ⊢ Po fun x => … * (fun x => d * (x.ofLp 0 ^ u * x.ofLp 1 ^ v * x.ofLp 2 ^ w)) x
    | m d u v w => convert Po.m (c*d) (i+u) (j+v) (l+w) using 2; /-> x✝ : Space  ⊢ … x✝ * … x✝ = c * d * (x✝.ofLp 0 ^ (i + u) * x✝.ofLp 1 ^ (j + v) * x✝.ofLp 2 ^ (l + w)) -/ ring
lemma Po.pow {f} (h : Po f) (n : ℕ) : Po fun x => f x^n := by
  induction n with
  | zero => simpa using Po.c 1
  | succ n k => exact k.mul h
lemma Po.i {f} (h : Po f) {a} (ha : 0<a) (c) : Integrable fun x => f x*G a c x := by
  have A {f} (h : Po f) : Integrable fun x => f x*G a 0 x := by
    induction h with
    --> h : Po f✝¹;  ha : 0 < a✝²;  a✝ : Po g✝;  a : Integrable (fun x => f✝ x * G a✝² 0 x) volume
    --> b : Integrable (fun x => g✝ x * G a✝² 0 x) volume
    --> ⊢ Integrable (fun x => (fun x => f✝ x + g✝ x) x * G a✝² 0 x) volume
    | add _ _ a b => simp only [add_mul]; /-> ⊢ Integrable (fun x => f✝ x * G a✝² 0 x + g✝ x * G a✝² 0 x) volume -/ exact a.add b
    --> h : Po f✝;  c : ℝ;  i j l : ℕ
    --> ⊢ Integrable (fun x => (fun x => c * (x.ofLp 0 ^ i * x.ofLp 1 ^ j * x.ofLp 2 ^ l)) x * G a 0 x) volume
    | m c i j l => simpa only [mul_assoc] using ((mom3 ha i j l).mul c).i
  have B : Po fun x => f (x+c) := by
    induction h with
    --> ha : 0 < a✝²;  A : ∀ {f : Space → ℝ}, Po f → Integrable (fun x => f x * G a✝² 0 x) volume
    --> a✝¹ : Po f✝;  a✝ : Po g✝;  a : Po fun x => f✝ (x + c);  b : Po fun x => g✝ (x + c)
    --> ⊢ Po fun x => (fun x => f✝ x + g✝ x) (x + c)
    | add _ _ a b => exact a.add b
    | m d i j l =>
      --> d : ℝ;  i j l : ℕ  ⊢ Po fun x => (fun x => d * (x.ofLp 0 ^ i * x.ofLp 1 ^ j * x.ofLp 2 ^ l)) (x + c)
      have t (k n) := ((Po.x k).add (.c (c k))).pow n
      --> t : ∀ (k : Fin 3) (n : ℕ), Po fun x => (x.ofLp k + c.ofLp k) ^ n
      exact (Po.c d).mul (((t 0 i).mul (t 1 j)).mul (t 2 l))
  simpa [G] using (A B).comp_sub_right c
lemma Po.s {f} (h : Po f) : Sm f := by
  induction h with
  --> a✝¹ : Po f✝;  a✝ : Po g✝;  a : ContDiff ℝ (↑⊤) f✝;  b : ContDiff ℝ (↑⊤) g✝
  --> ⊢ ContDiff ℝ ↑⊤ fun x => f✝ x + g✝ x
  | add _ _ a b => exact a.add b
  --> c✝ : ℝ;  i✝ j✝ k✝ : ℕ  ⊢ ContDiff ℝ ↑⊤ fun x => c✝ * (x.ofLp 0 ^ i✝ * x.ofLp 1 ^ j✝ * x.ofLp 2 ^ k✝)
  | m => fun_prop
lemma Po.l2 {f} (h : Po f) {a} (ha : 0<a) (c) : MemLp (fun x => f x*G a c x) 2 := by
  rw [memLp_two_iff_integrable_sq (h.s.mul (smG a c)).continuous.aestronglyMeasurable]
  --> ⊢ Integrable (fun x => (f x * G a c x) ^ 2) volume
  refine ((h.pow 2).i (add_pos ha ha) c).congr (ae_of_all _ fun x => ?_)
  --> x : Space  ⊢ (fun x => f x ^ 2 * G (a + a) c x) x = (fun x => (f x * G a c x) ^ 2) x
  simp only [G,neg_add,add_mul,exp_add]; /-> ⊢ f x ^ 2 * (rexp (-a * ‖x - c‖ ^ 2) * rexp (-a * ‖x - c‖ ^ 2)) = (f x * rexp (-a * ‖x - c‖ ^ 2)) ^ 2 -/ ring
lemma Po.lin (a c : ℝ) (k) : Po fun x => a*(x k-c) := (Po.c a).mul ((Po.x k).add (.c (-c)))
lemma hG {a} (ha : 0<a) (c) : H1 (G a c) := ⟨smG a c,by simpa using (Po.c 1).l2 ha c,fun k => by
  --> ⊢ MemLp (D (ev k) (G a c)) 2 volume
  rw [funext (DG a c k)]; /-> ⊢ MemLp (fun x => -2 * a * (x.ofLp k - c.ofLp k) * G a c x) 2 volume -/ exact (Po.lin _ _ k).l2 ha c⟩
lemma HI.bil {X ι κ} [MeasureSpace X] (s : Finset ι) (t : Finset κ) (c : ι → ℝ) (d : κ → ℝ) {f : ι → X → ℝ} {g : κ → X → ℝ} {M : ι → κ → ℝ}
    (h : ∀ i ∈ s, ∀ j ∈ t, HI (fun x => f i x*g j x) (M i j)) :
    HI (fun x => (∑ i ∈ s, c i*f i x)*∑ j ∈ t, d j*g j x) (∑ i ∈ s, ∑ j ∈ t, c i*d j*M i j) := …  -- left out, as it's much like another proof
lemma split {ι κ : Type} [Fintype ι] [Fintype κ] [DecidableEq κ] (σ : ι → κ) (h : σ.Injective) :
    ∃ e : ((ι → Space) × ({k // ¬ ∃ i, σ i=k} → Space)) ≃ᵐ (κ → Space), MeasurePreserving e ∧
      (∀ p i, e p (σ i)=p.1 i) ∧ ∀ p k, e p k.1=p.2 k := by
  let q : ι ⊕ {k // ¬ ∃ i, σ i=k} ≃ κ := Equiv.ofBijective (Sum.elim σ Subtype.val) ⟨h.sumElim Subtype.val_injective (fun a b e => b.2 ⟨a,e⟩),fun k => by
    --> k : κ  ⊢ ∃ a, Sum.elim σ Subtype.val a = k
    by_cases z : ∃ i, σ i=k
    --> z : ∃ i, σ i = k
    · obtain ⟨i,z⟩ := z; /-> i : ι;  z : σ i = k -/ exact ⟨.inl i,z⟩
    --> z : ¬∃ i, σ i = k
    · exact ⟨.inr ⟨k,z⟩,rfl⟩⟩
  refine ⟨(MeasurableEquiv.sumPiEquivProdPi fun _ => Space).symm.trans (MeasurableEquiv.piCongrLeft (fun _ => Space) q),
    (volume_measurePreserving_piCongrLeft (fun _ => Space) q).comp (volume_measurePreserving_sumPiEquivProdPi_symm _),fun p i => ?_,fun p k => ?_⟩
  --> p : (ι → Space) × ({ k // ¬∃ i, σ i = k } → Space);  i : ι
  --> ⊢ ((MeasurableEquiv.sumPiEquivProdPi fun x => Space).symm.trans (MeasurableEquiv.piCongrLeft (fun x => Space) q)) p (σ i) = p.1 i
  · exact MeasurableEquiv.piCongrLeft_apply_apply (β:=fun _ => Space) q _ (.inl i)
  --> p : (ι → Space) × ({ k // ¬∃ i, σ i = k } → Space);  k : { k // ¬∃ i, σ i = k }
  --> ⊢ ((MeasurableEquiv.sumPiEquivProdPi fun x => Space).symm.trans (MeasurableEquiv.piCongrLeft (fun x => Space) q)) p ↑k = p.2 k
  · exact MeasurableEquiv.piCongrLeft_apply_apply (β:=fun _ => Space) q _ (.inr k)

end
section
abbrev Sp := Metric.sphere (0:Space) 1
instance spM : MeasureSpace Sp := ⟨(volume : Measure Space).toSphere⟩
instance : IsFiniteMeasure (volume : Measure Sp) := inferInstanceAs (IsFiniteMeasure (volume : Measure Space).toSphere)
def SI (f : Space → ℝ) := ∫ w : Sp, f w
lemma si (f : Space → ℝ) (h : Sm f := by fun_prop) : HI (fun w : Sp => f w) (SI f) :=
  .of ((h.continuous.comp continuous_subtype_val).integrable_of_hasCompactSupport (.of_compactSpace _))
lemma sp1 (w : Sp) : w.1 0^2+w.1 1^2+w.1 2^2=1 := by rw [← n2]; simp
lemma polar {f : Space → ℝ} (h : Integrable f) : IntegrableOn (fun r : ℝ => r^2*SI fun w => f (r • w)) (Set.Ioi 0) ∧
    ∫ x, f x = ∫ r in Set.Ioi (0:ℝ), r^2*SI fun w => f (r • w) := by
  have m := (volume : Measure Space).measurePreserving_homeomorphUnitSphereProd
  --> m : MeasurePreserving (⇑(homeomorphUnitSphereProd Space)) (Measure.comap Subtype.val volume) (volume.toSphere.prod (Measure.volumeIoiPow (Module.finrank ℝ Space - 1)))
  rw [show Module.finrank ℝ Space-1=2 by simp] at m
  --> m : MeasurePreserving (⇑(homeomorphUnitSphereProd Space)) (Measure.comap Subtype.val volume) (volume.toSphere.prod (Measure.volumeIoiPow 2))
  let F (p : Sp × Set.Ioi (0:ℝ)) := f (p.2.1 • p.1.1)
  have e (x : ({0}ᶜ : Set Space)) : F (homeomorphUnitSphereProd Space x)=f x := by
    have : ‖x.1‖≠0 := norm_ne_zero_iff.2 x.2
    simp [F,smul_smul,this]
  have ms := (measurableSet_singleton (0:Space)).compl
  --> ms : MeasurableSet {0}ᶜ
  have I := (m.integrable_comp_emb (Homeomorph.measurableEmbedding _) (g:=F)).1 (by
    --> ⊢ Integrable (F ∘ ⇑(homeomorphUnitSphereProd Space)) (Measure.comap Subtype.val volume)
    simp only [Function.comp_def,e]; /-> ⊢ Integrable (fun x => f ↑x) (Measure.comap Subtype.val volume) -/ exact (integrableOn_iff_comap_subtypeVal ms).1 h.integrableOn)
  --> I : Integrable F (volume.toSphere.prod (Measure.volumeIoiPow 2))
  constructor
  --> ⊢ IntegrableOn (fun r => r ^ 2 * SI fun w => f (r • w)) (Set.Ioi 0) volume
  · have := I.integral_prod_right
    --> this : Integrable (fun y => ∫ (x : ↑Sp), F (x, y) ∂volume.toSphere) (Measure.volumeIoiPow 2)
    rw [Measure.volumeIoiPow,integrable_withDensity_iff_integrable_smul' (by fun_prop) (by simp)] at this
    --> this : Integrable (fun x => (ENNReal.ofReal (↑x ^ 2)).toReal • ∫ (x_1 : ↑Sp), F (x_1, x) ∂volume.toSphere) (Measure.comap Subtype.val volume)
    rw [integrableOn_iff_comap_subtypeVal measurableSet_Ioi]
    --> ⊢ Integrable ((fun r => r ^ 2 * SI fun w => f (r • w)) ∘ Subtype.val) (Measure.comap Subtype.val volume)
    simp only [ENNReal.toReal_ofReal (sq_nonneg _)] at this; /-> this : Integrable (fun x => ↑x ^ 2 • ∫ (x_1 : ↑Sp), F (x_1, x) ∂volume.toSphere) (Measure.comap Subtype.val volume) -/ exact this
  --> ⊢ ∫ (x : Space), f x = ∫ (r : ℝ) in Set.Ioi 0, r ^ 2 * SI fun w => f (r • w)
  · have := m.integral_comp (Homeomorph.measurableEmbedding _) F
    --> this : ∫ (x : ↑{0}ᶜ), F ((homeomorphUnitSphereProd Space) x) ∂Measure.comap Subtype.val volume = ∫ (y : ↑(Metric.sphere 0 1) × ↑(Set.Ioi 0)), F y ∂volume.toSphere.prod (Measure.volumeIoiPow 2)
    simp only [e] at this
    --> this : ∫ (x : ↑{0}ᶜ), f ↑x ∂Measure.comap Subtype.val volume = …
    rw [integral_subtype_comap ms,restrict_compl_singleton,integral_prod_symm _ I,Measure.volumeIoiPow,integral_withDensity_eq_integral_toReal_smul (by fun_prop) (by simp)] at this
    --> this : ∫ (x : Space), f x ∂volume = ∫ (x : ↑(Set.Ioi 0)), (ENNReal.ofReal (↑x ^ 2)).toReal • ∫ (x_1 : ↑Sp), F (x_1, x) ∂volume.toSphere ∂Measure.comap Subtype.val volume
    rw [this,← integral_subtype_comap measurableSet_Ioi]
    --> ⊢ ∫ (x : ↑(Set.Ioi 0)), (ENNReal.ofReal (↑x ^ 2)).toReal • ∫ (x_1 : ↑Sp), F (x_1, x) ∂volume.toSphere ∂Measure.comap Subtype.val volume = ∫ (x : ↑(Set.Ioi 0)), ↑x ^ 2 * SI fun w => f (↑x • w) ∂Measure.comap Subtype.val volume
    simp only [ENNReal.toReal_ofReal (sq_nonneg _)]; /-> ⊢ ∫ (x : ↑(Set.Ioi 0)), ↑x ^ 2 • … ∂Measure.comap Subtype.val volume = … -/ rfl
lemma SIform : ∃ c : ℝ, ∀ f : Space → ℝ, Continuous f → SI f*c = ∫ x : Space, f (‖x‖⁻¹ • x)*G 1 0 x := by
  refine ⟨∫ r in Set.Ioi (0:ℝ), r^2*exp (-r^2),fun f h => ?_⟩
  --> f : Space → ℝ;  h : Continuous f
  --> ⊢ SI f * ∫ (r : ℝ) in Set.Ioi 0, r ^ 2 * rexp (-r ^ 2) = ∫ (x : Space), f (‖x‖⁻¹ • x) * G 1 0 x
  obtain ⟨C,hC⟩ := (isCompact_closedBall (0:Space) 1).exists_bound_of_continuousOn h.continuousOn
  --> C : ℝ;  hC : ∀ x ∈ Metric.closedBall 0 1, ‖f x‖ ≤ C
  rw [(polar ((Gi one_pos 0).i.bdd_mul (f:=fun x => f (‖x‖⁻¹ • x)) (Measurable.aestronglyMeasurable (by fun_prop)) (ae_of_all _ fun x => hC _ (by simp [norm_smul,inv_mul_le_one])))).2,← integral_const_mul]
  --> ⊢ ∫ (a : ℝ) in Set.Ioi 0, SI f * (a ^ 2 * rexp (-a ^ 2)) = ∫ (r : ℝ) in Set.Ioi 0, r ^ 2 * SI fun w => f (‖r • w‖⁻¹ • r • w) * G 1 0 (r • w)
  refine setIntegral_congr_fun measurableSet_Ioi fun r (hr : 0<r) => ?_
  --> r : ℝ;  hr : 0 < r
  --> ⊢ SI f * (r ^ 2 * rexp (-r ^ 2)) = r ^ 2 * SI fun w => f (‖r • w‖⁻¹ • r • w) * G 1 0 (r • w)
  simp [SI,G,norm_smul,abs_of_pos hr,smul_smul,hr.ne',integral_mul_const]; /-> ⊢ (∫ (w : ↑Sp), f ↑w) * (r ^ 2 * rexp (-r ^ 2)) = r ^ 2 * ((∫ (w : ↑Sp), f ↑w) * rexp (-r ^ 2)) -/ ring
lemma SIrot : 0<SI (fun _ => 1) ∧ ∀ (R : Space ≃ₗᵢ[ℝ] Space) f, Continuous f → SI (fun x => f (R x))=SI f := by
  obtain ⟨c,h⟩ := SIform
  --> c : ℝ;  h : ∀ (f : Space → ℝ), Continuous f → SI f * c = ∫ (x : Space), f (‖x‖⁻¹ • x) * G 1 0 x
  have : SI (fun _ => 1)*c≠0 := by
    rw [h _ continuous_const]; simp only [one_mul,(Gi one_pos 0).e,gn]; /-> ⊢ √(π / 1) ^ 3 ≠ 0 -/ positivity
  --> this : (SI fun x => 1) * c ≠ 0
  refine ⟨lt_of_le_of_ne' (integral_nonneg fun _ => zero_le_one) (left_ne_zero_of_mul this),fun R f k => mul_right_cancel₀ (right_ne_zero_of_mul this) ?_⟩
  --> R : Space ≃ₗᵢ[ℝ] Space;  f : Space → ℝ;  k : Continuous f  ⊢ (SI fun x => f (R x)) * c = SI f * c
  rw [h f k,h _ (by fun_prop)]
  --> ⊢ ∫ (x : Space), f (R (‖x‖⁻¹ • x)) * G 1 0 x = ∫ (x : Space), f (‖x‖⁻¹ • x) * G 1 0 x
  refine Eq.trans ?_ (R.measurePreserving.integral_comp R.toHomeomorph.measurableEmbedding _)
  --> ⊢ ∫ (x : Space), f (R (‖x‖⁻¹ • x)) * G 1 0 x = ∫ (x : Space), f (‖R x‖⁻¹ • R x) * G 1 0 (R x) ∂volume
  simp [G]
lemma SIc {F : ℝ → Space → ℝ} (h : Continuous fun p : ℝ×Space => F p.1 p.2) : Continuous fun t => SI (F t) := by
  have := continuous_parametric_integral_of_continuous (μ:=volume) (f:=fun t (w:Sp) => F t w) (h.comp (continuous_id.prodMap continuous_subtype_val)) isCompact_univ
  --> this : Continuous fun x => ∫ (y : ↑Sp) in Set.univ, F x ↑y
  simpa [SI] using this
lemma SId {F H : ℝ → Space → ℝ} (h : Continuous fun p : ℝ×Space => F p.1 p.2) (k : Continuous fun p : ℝ×Space => H p.1 p.2)
    (d : ∀ t x, HasDerivAt (F · x) (H t x) t) (t) : HasDerivAt (fun t => SI (F t)) (SI (H t)) t := by
  obtain ⟨C,hC⟩ := ((isCompact_closedBall t 1).prod (isCompact_sphere (0:Space) 1)).exists_bound_of_continuousOn k.continuousOn
  --> C : ℝ;  hC : ∀ x ∈ Metric.closedBall t 1 ×ˢ Metric.sphere 0 1, ‖H x.1 x.2‖ ≤ C
  have c (t : ℝ) : Continuous fun w : Sp => (t,w.1) := by fun_prop
  exact (hasDerivAt_integral_of_dominated_loc_of_deriv_le (F:=fun t (w:Sp) => F t w) (F':=fun t (w:Sp) => H t w) (bound:=fun _ => C) (Metric.closedBall_mem_nhds t one_pos)
    (.of_forall fun t => (h.comp (c t)).aestronglyMeasurable) ((h.comp (c t)).integrable_of_hasCompactSupport (.of_compactSpace _))
    (k.comp (c t)).aestronglyMeasurable (ae_of_all _ fun w s hs => hC (s,w.1) ⟨hs,w.2⟩) (integrable_const _) (ae_of_all _ fun w s _ => d s w)).2
def Lr (k : Fin 3) (f : Space → ℝ) (x : Space) := x k*D (ev (k+1)) f x-x (k+1)*D (ev k) f x
@[fun_prop] lemma smL (k) {f} (h : Sm f) : Sm (Lr k f) := ((smc _).mul (h.d _)).sub ((smc _).mul (h.d _))
lemma SIL (k) {f} (h : Sm f) : SI (Lr k f)=0 := by
  let u (x : Space) := x k • ev k+x (k+1) • ev (k+1)
  let v (x : Space) := x k • ev (k+1)-x (k+1) • ev k
  let R (t : ℝ) (x : Space) := x+((cos t-1) • u x+sin t • v x)
  have c := h.continuous
  --> c : Continuous f
  have c' := h.continuous_fderiv (by simp)
  --> c' : Continuous (fderiv ℝ f)
  have e (t) : SI (fun x => f (R t x))=SI f := by
    let L : Space →ₗᵢ[ℝ] Space := ⟨⟨⟨R t,fun x y => by simp only [R,u,v,PiLp.add_apply]; module⟩,fun a x => by simp only [R,u,v,PiLp.smul_apply,smul_eq_mul,RingHom.id_apply]; module⟩,fun x => by
      --> x : Space  ⊢ ‖{ toFun := R t, map_add' := ⋯, map_smul' := ⋯ } x‖ = ‖x‖
      change ‖R t x‖=_
      --> ⊢ ‖R t x‖ = ‖x‖
      rw [← sq_eq_sq₀ (norm_nonneg _) (norm_nonneg _),n2,n2]
      --> ⊢ (R t x).ofLp 0 ^ 2 + (R t x).ofLp 1 ^ 2 + (R t x).ofLp 2 ^ 2 = x.ofLp 0 ^ 2 + x.ofLp 1 ^ 2 + x.ofLp 2 ^ 2
      linear_combination (norm:=skip) (x k^2+x (k+1)^2)*sin_sq_add_cos_sq t
      --> ⊢ … + (x.ofLp k ^ 2 + x.ofLp (k + 1) ^ 2) * 1 - (… + (x.ofLp k ^ 2 + x.ofLp (k + 1) ^ 2) * (sin t ^ 2 + cos t ^ 2)) = 0
      fin_cases k <;> simp [R,u,v,-sin_sq_add_cos_sq] <;> ring⟩
    exact SIrot.2 (L.toLinearIsometryEquiv rfl) f c
  have := SId (F:=fun t x => f (R t x)) (H:=fun t x => fderiv ℝ f (R t x) ((-sin t) • u x+cos t • v x)) (by simp only [R,u,v]; fun_prop) (by simp only [R,u,v]; /-> ⊢ Continuous fun p => (fderiv ℝ f (p.2 + ((cos p.1 - 1) • (p.2.ofLp k • ev k + p.2.ofLp (k + 1) • ev (k + 1)) + sin p.1 • (p.2.ofLp k • ev (k + 1) - p.2.ofLp (k + 1) • ev k)))) (-sin p.1 • (p.2.ofLp k • ev k + p.2.ofLp (k + 1) • ev (k + 1)) + cos p.1 • (p.2.ofLp k • ev (k + 1) - p.2.ofLp (k + 1) • ev k)) -/ fun_prop)
    (fun t x => (h.df _).hasFDerivAt.comp_hasDerivAt t (((((hasDerivAt_cos t).sub_const 1).smul_const (u x)).add ((hasDerivAt_sin t).smul_const (v x))).const_add x)) 0
  --> this : HasDerivAt (fun t => SI fun x => f (R t x)) (SI fun x => (fderiv ℝ f (R 0 x)) (-sin 0 • u x + cos 0 • v x)) 0
  simp only [e] at this
  --> this : HasDerivAt (fun t => SI f) (SI fun x => (fderiv ℝ f (R 0 x)) (-sin 0 • u x + cos 0 • v x)) 0
  unfold Lr D
  --> ⊢ (SI fun x => x.ofLp k * (fderiv ℝ f x) (ev (k + 1)) - x.ofLp (k + 1) * (fderiv ℝ f x) (ev k)) = 0
  simpa [R,v] using this.unique (hasDerivAt_const _ _)
def SD (f g : Space → ℝ) := ∑ k, SI fun x => Lr k f x*Lr k g x
def SP (f g : Space → ℝ) := SI fun x => f x*g x
lemma spi {f g : Space → ℝ} (h : Sm f) (k : Sm g) : HI (fun w : Sp => f w*g w) (SP f g) := si _ (h.mul k)
lemma sdi {f g : Space → ℝ} (h : Sm f) (k : Sm g) : HI (fun w : Sp => ∑ i, Lr i f w*Lr i g w) (SD f g) := HI.sum _ fun i _ => spi (smL i h) (smL i k)
lemma SDp {f g : Space → ℝ} (h : Sm f) (k : Sm g) : HI (fun w : Sp => ∑ i, -1*(f w*Lr i (Lr i g) w)) (SD f g) := by
  refine HI.sum _ fun i _ => ((spi h (smL i (smL i k))).mul (-1)).cg (fun _ => rfl) ?_
  --> i : Fin 3;  x✝ : i ∈ univ  ⊢ -1 * SP f (Lr i (Lr i g)) = SI fun x => Lr i f x * Lr i g x
  have := (((spi h (smL i (smL i k))).add (spi (smL i h) (smL i k))).cg (g:=fun w : Sp => Lr i (fun x => f x*Lr i g x) w) (fun w => by
    --> w : ↑Sp  ⊢ f ↑w * Lr i (Lr i g) ↑w + Lr i f ↑w * Lr i g ↑w = Lr i (fun x => f x * Lr i g x) ↑w
    conv_rhs => rw [Lr,Dmul h (smL i k),Dmul h (smL i k)]
    --> ⊢ … = (↑w).ofLp i * (D (ev (i + 1)) f ↑w * Lr i g ↑w + f ↑w * D (ev (i + 1)) (Lr i g) ↑w) - (↑w).ofLp (i + 1) * (D (ev i) f ↑w * Lr i g ↑w + f ↑w * D (ev i) (Lr i g) ↑w)
    simp only [Lr]; ring) rfl).e.symm.trans (SIL i (h.mul (smL i k)))
  --> this : SP f (Lr i (Lr i g)) + SP (Lr i f) (Lr i g) = 0
  unfold SP at *; /-> this : ((SI fun x => f x * Lr i (Lr i g) x) + SI fun x => Lr i f x * Lr i g x) = 0  ⊢ (-1 * SI fun x => f x * Lr i (Lr i g) x) = SI fun x => Lr i f x * Lr i g x -/ linarith
def mn (i j k : ℕ) (x : Space) := x 0^i*x 1^j*x 2^k
@[fun_prop] lemma smm (i j k) : Sm (mn i j k) := by unfold mn; fun_prop
lemma Dmn (i j k v x) : D v (mn i j k) x = v 0*i*mn (i-1) j k x+v 1*j*mn i (j-1) k x+v 2*k*mn i j (k-1) x := by
  unfold mn
  --> ⊢ D v (fun x => x.ofLp 0 ^ i * x.ofLp 1 ^ j * x.ofLp 2 ^ k) x = v.ofLp 0 * ↑i * (x.ofLp 0 ^ (i - 1) * x.ofLp 1 ^ j * x.ofLp 2 ^ k) + v.ofLp 1 * ↑j * (x.ofLp 0 ^ i * x.ofLp 1 ^ (j - 1) * x.ofLp 2 ^ k) + v.ofLp 2 * ↑k * (x.ofLp 0 ^ i * x.ofLp 1 ^ j * x.ofLp 2 ^ (k - 1))
  rw [Dmul (by fun_prop) (by fun_prop),Dmul (by fun_prop) (by fun_prop)]
  --> ⊢ (D v (fun x => x.ofLp 0 ^ i) x * x.ofLp 1 ^ j + x.ofLp 0 ^ i * D v (fun x => x.ofLp 1 ^ j) x) * x.ofLp 2 ^ k + x.ofLp 0 ^ i * x.ofLp 1 ^ j * D v (fun x => x.ofLp 2 ^ k) x = …
  have t (k : Fin 3) (n : ℕ) := Dcomp (v:=v) (x:=x) (smc k) (hasDerivAt_pow n _)
  --> t : ∀ (k : Fin 3) (n : ℕ), D v (fun x => x.ofLp k ^ n) x = ↑n * x.ofLp k ^ (n - 1) * D v (fun x => x.ofLp k) x
  simp only [t,Dx]; /-> ⊢ (↑i * x.ofLp 0 ^ (i - 1) * v.ofLp 0 * x.ofLp 1 ^ j + x.ofLp 0 ^ i * (↑j * x.ofLp 1 ^ (j - 1) * v.ofLp 1)) * x.ofLp 2 ^ k + x.ofLp 0 ^ i * x.ofLp 1 ^ j * (↑k * x.ofLp 2 ^ (k - 1) * v.ofLp 2) = … -/ ring
lemma Llin (k) {f g} (h : Sm f) (l : Sm g) (a b : ℝ) (x) : Lr k (fun x => a*f x+b*g x) x=a*Lr k f x+b*Lr k g x := by
  simp only [Lr,Dadd (contDiff_const.mul h) (contDiff_const.mul l),Dcm h,Dcm l]; /-> ⊢ x.ofLp k * (a * D (ev (k + 1)) f x + b * D (ev (k + 1)) g x) - x.ofLp (k + 1) * (a * D (ev k) f x + b * D (ev k) g x) = a * (x.ofLp k * D (ev (k + 1)) f x - x.ofLp (k + 1) * D (ev k) f x) + b * (x.ofLp k * D (ev (k + 1)) g x - x.ofLp (k + 1) * D (ev k) g x) -/ ring
lemma SDm {f} (h : Sm f) (i j k : ℕ) : SD f (mn i j k) = (i+j+k)*(i+j+k+1)*SP f (mn i j k)-
    (i*(i-1)*SP f (mn (i-2) j k)+j*(j-1)*SP f (mn i (j-2) k)+k*(k-1)*SP f (mn i j (k-2))) := by
  have t (i j k c) := (spi h (smm i j k)).mul c
  --> t : ∀ (i j k : ℕ) (c : ℝ), HI (fun x => c * (f ↑x * mn i j k ↑x)) (c * SP f (mn i j k))
  refine (SDp h (smm i j k)).e.symm.trans (((t _ _ _ _).sub (((t _ _ _ _).add (t _ _ _ _)).add (t _ _ _ _))).cg (fun w => ?_) rfl).e
  --> w : ↑Sp
  --> ⊢ (↑i + ↑j + ↑k) * (↑i + ↑j + ↑k + 1) * (f ↑w * mn i j k ↑w) - (↑i * (↑i - 1) * (f ↑w * mn (i - 2) j k ↑w) + ↑j * (↑j - 1) * (f ↑w * mn i (j - 2) k ↑w) + ↑k * (↑k - 1) * (f ↑w * mn i j (k - 2) ↑w)) = ∑ i_1, -1 * (f ↑w * Lr i_1 (Lr i_1 (mn i j k)) ↑w)
  have a (i j k) : Lr 0 (mn i j k)=fun x => j*mn (i+1) (j-1) k x+(-i)*mn (i-1) (j+1) k x := by ext x; simp [Lr,Dmn,mn]; /-> x : Space  ⊢ x.ofLp 0 * (↑j * (x.ofLp 0 ^ i * x.ofLp 1 ^ (j - 1) * x.ofLp 2 ^ k)) - x.ofLp 1 * (↑i * (x.ofLp 0 ^ (i - 1) * x.ofLp 1 ^ j * x.ofLp 2 ^ k)) = ↑j * (x.ofLp 0 ^ (i + 1) * x.ofLp 1 ^ (j - 1) * x.ofLp 2 ^ k) + -(↑i * (x.ofLp 0 ^ (i - 1) * x.ofLp 1 ^ (j + 1) * x.ofLp 2 ^ k)) -/ ring
  have b (i j k) : Lr 1 (mn i j k)=fun x => k*mn i (j+1) (k-1) x+(-j)*mn i (j-1) (k+1) x := by ext x; simp [Lr,Dmn,mn]; /-> x : Space  ⊢ x.ofLp 1 * (↑k * (x.ofLp 0 ^ i * x.ofLp 1 ^ j * x.ofLp 2 ^ (k - 1))) - x.ofLp 2 * (↑j * (x.ofLp 0 ^ i * x.ofLp 1 ^ (j - 1) * x.ofLp 2 ^ k)) = ↑k * (x.ofLp 0 ^ i * x.ofLp 1 ^ (j + 1) * x.ofLp 2 ^ (k - 1)) + -(↑j * (x.ofLp 0 ^ i * x.ofLp 1 ^ (j - 1) * x.ofLp 2 ^ (k + 1))) -/ ring
  have c (i j k) : Lr 2 (mn i j k)=fun x => i*mn (i-1) j (k+1) x+(-k)*mn (i+1) j (k-1) x := by ext x; simp [Lr,Dmn,mn]; /-> x : Space  ⊢ x.ofLp 2 * (↑i * (x.ofLp 0 ^ (i - 1) * x.ofLp 1 ^ j * x.ofLp 2 ^ k)) - x.ofLp 0 * (↑k * (x.ofLp 0 ^ i * x.ofLp 1 ^ j * x.ofLp 2 ^ (k - 1))) = ↑i * (x.ofLp 0 ^ (i - 1) * x.ofLp 1 ^ j * x.ofLp 2 ^ (k + 1)) + -(↑k * (x.ofLp 0 ^ (i + 1) * x.ofLp 1 ^ j * x.ofLp 2 ^ (k - 1))) -/ ring
  simp only [Fin.sum_univ_three,a,b,c,Llin _ (smm _ _ _) (smm _ _ _)]
  linear_combination (norm:=skip) f w*(i*(i-1)*mn (i-2) j k w+j*(j-1)*mn i (j-2) k w+k*(k-1)*mn i j (k-2) w)*sp1 w
  rcases i with _|_|i <;> rcases j with _|_|j <;> rcases k with _|_|k <;> simp [mn] <;> ring
def SS : Submodule ℝ (Space → ℝ) where
  carrier := {f | Sm f}
  add_mem' h k := ContDiff.add (show Sm _ from h) k
  zero_mem' := by change Sm (fun _ : Space => (0:ℝ)); /-> ⊢ ContDiff ℝ ↑⊤ fun x => 0 -/ exact contDiff_const
  smul_mem' c f h := by have k : Sm f := h; /-> ⊢ c • f ∈ {f | ContDiff ℝ (↑⊤) f} -/ exact k.const_smul c
lemma ssm (f : SS) : Sm f.1 := f.2
def mkB {V} [AddCommGroup V] [Module ℝ V] (B : V → V → ℝ) (s : ∀ x y, B x y=B y x)
    (l : ∀ (a b : ℝ) x y z, B (a • x+b • y) z=a*B x z+b*B y z) : V →ₗ[ℝ] V →ₗ[ℝ] ℝ :=
  LinearMap.mk₂ ℝ B (by simpa using l 1 1) (fun a x => by simpa using l a 0 x x)
    (fun z x y => by simpa [s z] using l 1 1 x y z) (fun a z x => by simpa [s z] using l a 0 x x z)
def bP := mkB (fun f g : SS => SP f g) (by simp [SP,mul_comm]) fun a b x y z =>
  ((((spi (ssm x) (ssm z)).mul a).add ((spi (ssm y) (ssm z)).mul b)).cg (fun w => by simp; ring) rfl).e
def bD := mkB (fun f g : SS => SD f g) (by simp [SD,mul_comm]) fun a b x y z =>
  (sdi (ssm _) (ssm z)).e.symm.trans ((((sdi (ssm x) (ssm z)).mul a).add ((sdi (ssm y) (ssm z)).mul b)).cg (fun w => by
    --> ⊢ a * ∑ i, Lr i ↑x ↑w * Lr i ↑z ↑w + b * ∑ i, Lr i ↑y ↑w * Lr i ↑z ↑w = ∑ i, Lr i ↑(a • x + b • y) ↑w * Lr i ↑z ↑w
    rw [show (a • x+b • y).1=fun t => a*x.1 t+b*y.1 t from rfl]
    --> ⊢ … = ∑ i, Lr i (fun t => a * ↑x t + b * ↑y t) ↑w * Lr i ↑z ↑w
    simp only [Llin _ (ssm x) (ssm y),Fin.sum_univ_three]; ring) rfl).e
lemma bPe (f g) : bP f g=SP f g := rfl
lemma bDe (f g) : bD f g=SD f g := rfl
lemma bPc (f g) : bP f g=bP g f := by simp [bPe,SP,mul_comm]
lemma bDc (f g) : bD f g=bD g f := by simp [bDe,SD,mul_comm]
lemma bPn (f) : 0≤bP f f := (spi (ssm f) (ssm f)).nn fun _ => mul_self_nonneg _
lemma bDn (f) : 0≤bD f f := (sdi (ssm f) (ssm f)).nn fun _ => sum_nonneg fun _ _ => mul_self_nonneg _
def Mn (i j k : ℕ) : SS := ⟨mn i j k,smm i j k⟩
def Eg (l : ℕ) : Submodule ℝ SS := LinearMap.ker (bD-(l*(l+1):ℝ) • bP)
lemma mEg {l y} : y∈Eg l ↔ ∀ f, bD f y=l*(l+1)*bP f y := by
  simp only [Eg,LinearMap.mem_ker,LinearMap.ext_iff,LinearMap.sub_apply,LinearMap.smul_apply,LinearMap.zero_apply,sub_eq_zero,bDc y,bPc y,smul_eq_mul]
lemma lne {l n : ℕ} (h : l≠n) : (n*(n+1)-l*(l+1):ℝ)≠0 := by
  rw [show (n*(n+1)-l*(l+1):ℝ)=(n-l)*(n+l+1) by ring]
  exact mul_ne_zero (sub_ne_zero.2 (mod_cast h.symm)) (by positivity)
lemma bDm (f) (i j k : ℕ) : bD f (Mn i j k) = (i+j+k)*(i+j+k+1)*bP f (Mn i j k)-
    (i*(i-1)*bP f (Mn (i-2) j k)+j*(j-1)*bP f (Mn i (j-2) k)+k*(k-1)*bP f (Mn i j (k-2))) := SDm (ssm f) i j k
def Dec (E : ℕ → Submodule ℝ SS) (n : ℕ) : Submodule ℝ SS where
  carrier := {f | ∃ y : ℕ → SS, (∀ l, y l∈E l) ∧ f=∑ l ∈ range n, y l}
  add_mem' := by rintro _ _ ⟨y,h,rfl⟩ ⟨z,k,rfl⟩; /-> y : ℕ → ↥SS;  h : ∀ (l : ℕ), y l ∈ E l;  z : ℕ → ↥SS;  k : ∀ (l : ℕ), z l ∈ E l  ⊢ ∑ l ∈ range n, y l + ∑ l ∈ range n, z l ∈ {f | ∃ y, (∀ (l : ℕ), y l ∈ E l) ∧ f = ∑ l ∈ range n, y l} -/ exact ⟨fun l => y l+z l,fun l => add_mem (h l) (k l),sum_add_distrib.symm⟩
  zero_mem' := ⟨0,by simp,by simp⟩
  smul_mem' := by rintro c _ ⟨y,h,rfl⟩; /-> c : ℝ;  y : ℕ → ↥SS;  h : ∀ (l : ℕ), y l ∈ E l  ⊢ c • ∑ l ∈ range n, y l ∈ {f | ∃ y, (∀ (l : ℕ), y l ∈ E l) ∧ f = ∑ l ∈ range n, y l} -/ exact ⟨fun l => c • y l,fun l => Submodule.smul_mem _ _ (h l),smul_sum⟩
lemma Dec1 {E : ℕ → Submodule ℝ SS} {l n y} (h : l<n) (k : y∈E l) : y∈Dec E n :=
  ⟨fun j => if j=l then y else 0,fun j => by dsimp only; split_ifs <;> simp_all,by simp [h]⟩
lemma Dec2 {E l n y} (k : y∈Dec E l) (h : l≤n) : y∈Dec E n := by
  obtain ⟨y,k,rfl⟩ := k; /-> y : ℕ → ↥SS;  k : ∀ (l : ℕ), y l ∈ E l  ⊢ ∑ l ∈ range l, y l ∈ Dec E n -/ exact sum_mem fun i hi => Dec1 ((mem_range.1 hi).trans_le h) (k i)
lemma DecM (E : ℕ → Submodule ℝ SS) (h1 : ∀ l, E l≤Eg l) (h2 : ∀ l, 2≤l → Eg l≤E l) (h3 : ∀ i j k, i+j+k<2 → Mn i j k∈E (i+j+k)) (n) :
    ∀ i j k, i+j+k<n → Mn i j k∈Dec E n := by
  induction n with
  --> ⊢ ∀ (i j k : ℕ), i + j + k < 0 → Mn i j k ∈ Dec E 0
  | zero => simp
  | succ n ih =>
    --> ih : ∀ (i j k : ℕ), i + j + k < n → Mn i j k ∈ Dec E n
    --> ⊢ ∀ (i j k : ℕ), i + j + k < n + 1 → Mn i j k ∈ Dec E (n + 1)
    intro i j k h
    --> i j k : ℕ;  h : i + j + k < n + 1
    by_cases a : i+j+k<2
    --> a : i + j + k < 2
    · exact Dec1 h (h3 _ _ _ a)
    --> a : ¬i + j + k < 2
    by_cases b : i+j+k<n
    --> b : i + j + k < n
    · exact Dec2 (ih _ _ _ b) (by omega)
    --> b : ¬i + j + k < n
    have t (i : ℕ) (y) (h : 2 ≤ i → y∈Dec E n) : (i*(i-1):ℝ) • y∈Dec E n := by
      rcases i with _|_|i; simp; simp; /-> h : 2 ≤ i + 1 + 1 → y ∈ Dec E n  ⊢ (↑(i + 1 + 1) * (↑(i + 1 + 1) - 1)) • y ∈ Dec E n -/ exact Submodule.smul_mem _ _ (h (by omega))
    obtain ⟨y,hy,e⟩ := add_mem (add_mem (t i _ fun _ => ih (i-2) j k (by omega)) (t j _ fun _ => ih i (j-2) k (by omega))) (t k _ fun _ => ih i j (k-2) (by omega))
    --> y : ℕ → ↥SS;  hy : ∀ (l : ℕ), y l ∈ E l
    --> e : (↑i * (↑i - 1)) • Mn (i - 2) j k + (↑j * (↑j - 1)) • Mn i (j - 2) k + (↑k * (↑k - 1)) • Mn i j (k - 2) = ∑ l ∈ range n, y l
    rw [← sub_add_cancel (Mn i j k) (∑ l ∈ range n, (n*(n+1)-l*(l+1):ℝ)⁻¹ • y l)]
    --> ⊢ Mn i j k - ∑ l ∈ range n, (↑n * (↑n + 1) - ↑l * (↑l + 1))⁻¹ • y l + ∑ l ∈ range n, (↑n * (↑n + 1) - ↑l * (↑l + 1))⁻¹ • y l ∈ Dec E (n + 1)
    refine add_mem (Dec1 n.lt_succ_self (h2 n (by omega) (mEg.2 fun f => ?_))) (Dec2 (l:=n) ⟨_,fun l => Submodule.smul_mem _ _ (hy l),rfl⟩ (by omega))
    --> f : ↥SS  ⊢ (bD f) (Mn i j k - …) = ↑n * (↑n + 1) * (bP f) (Mn i j k - …)
    have e := congrArg (bP f) e
    --> e : (bP f) (… + (↑k * (↑k - 1)) • Mn i j (k - 2)) = (bP f) (∑ l ∈ range n, y l)
    simp only [map_add,map_sub,map_sum,map_smul,smul_eq_mul] at e ⊢
    --> e : ↑i * (↑i - 1) * (bP f) (Mn (i - 2) j k) + ↑j * (↑j - 1) * (bP f) (Mn i (j - 2) k) + ↑k * (↑k - 1) * (bP f) (Mn i j (k - 2)) = ∑ x ∈ range n, (bP f) (y x)
    --> ⊢ (bD f) (Mn i j k) - ∑ x ∈ range n, (↑n * (↑n + 1) - ↑x * (↑x + 1))⁻¹ * (bD f) (y x) = ↑n * (↑n + 1) * ((bP f) (Mn i j k) - ∑ x ∈ range n, (↑n * (↑n + 1) - ↑x * (↑x + 1))⁻¹ * (bP f) (y x))
    rw [bDm,e,show (i+j+k:ℝ)=n by norm_cast; omega,mul_sub,sub_sub,← sum_add_distrib,mul_sum]
    --> ⊢ ↑n * (↑n + 1) * (bP f) (Mn i j k) - ∑ x ∈ range n, ((bP f) (y x) + …) = ↑n * (↑n + 1) * (bP f) (Mn i j k) - ∑ i ∈ range n, ↑n * (↑n + 1) * ((↑n * (↑n + 1) - ↑i * (↑i + 1))⁻¹ * (bP f) (y i))
    congr 1; refine sum_congr rfl fun l hl => ?_
    --> l : ℕ;  hl : l ∈ range n
    --> ⊢ (bP f) (y l) + (↑n * (↑n + 1) - ↑l * (↑l + 1))⁻¹ * (bD f) (y l) = ↑n * (↑n + 1) * ((↑n * (↑n + 1) - ↑l * (↑l + 1))⁻¹ * (bP f) (y l))
    rw [mEg.1 (h1 l (hy l))]; have := lne (mem_range.1 hl).ne; field_simp; /-> this : ↑n * (↑n + 1) - ↑l * (↑l + 1) ≠ 0  ⊢ (bP f) (y l) * (↑n * (↑n + 1) - ↑l * (↑l + 1) + ↑l * (↑l + 1)) = (bP f) (y l) * ↑n * (↑n + 1) -/ ring
lemma lowE (i j k) (h : i+j+k<2) : Mn i j k∈Eg (i+j+k) := mEg.2 fun f => by
  --> ⊢ (bD f) (Mn i j k) = ↑(i + j + k) * (↑(i + j + k) + 1) * (bP f) (Mn i j k)
  have t (i : ℕ) (h : i<2) : (i*(i-1):ℝ)=0 := by interval_cases i <;> simp
  rw [bDm,t i (by omega),t j (by omega),t k (by omega)]; /-> ⊢ (↑i + ↑j + ↑k) * (↑i + ↑j + ↑k + 1) * (bP f) (Mn i j k) - (0 * (bP f) (Mn (i - 2) j k) + 0 * (bP f) (Mn i (j - 2) k) + 0 * (bP f) (Mn i j (k - 2))) = … -/ simp
lemma gap0 (f : SS) (o : ∀ i j k, i+j+k<2 → bP f (Mn i j k)=0) : 6*bP f f≤bD f f := by
  let E (l) := if l<2 then Eg l ⊓ LinearMap.ker (bP f) else Eg l
  have h1 (l) : E l≤Eg l := by simp only [E]; /-> ⊢ (if l < 2 then Eg l ⊓ (bP f).ker else Eg l) ≤ Eg l -/ split_ifs <;> simp
  have A {p} (h : Po p) : ∃ n, (⟨p,h.s⟩:SS)∈Dec E n := by
    induction h with
    --> c : ℝ;  i j k : ℕ  ⊢ ∃ n, ⟨fun x => c * (x.ofLp 0 ^ i * x.ofLp 1 ^ j * x.ofLp 2 ^ k), ⋯⟩ ∈ Dec E n
    | m c i j k => exact ⟨_,Submodule.smul_mem _ c (DecM E h1 (fun l h => by simp only [E,if_neg h.not_gt,le_rfl]) (fun i j k h => by simp only [E,if_pos h]; exact ⟨lowE _ _ _ h,o _ _ _ h⟩) _ i j k (Nat.lt_succ_self _))⟩
    --> a✝¹ : Po f✝;  a✝ : Po g✝;  a : ∃ n, ⟨f✝, ⋯⟩ ∈ Dec E n;  b : ∃ n, ⟨g✝, ⋯⟩ ∈ Dec E n
    --> ⊢ ∃ n, ⟨fun x => f✝ x + g✝ x, ⋯⟩ ∈ Dec E n
    | add _ _ a b => obtain ⟨n,a⟩ := a; obtain ⟨m,b⟩ := b; /-> n : ℕ;  a : ⟨f✝, ⋯⟩ ∈ Dec E n;  m : ℕ;  b : ⟨g✝, ⋯⟩ ∈ Dec E m -/ exact ⟨n+m,(Dec E (n+m)).add_mem (Dec2 a (by omega)) (Dec2 b (by omega))⟩
  have B (n p) (h : p∈Dec E n) : 6*(2*bP f p-bP p p)≤bD f f := by
    obtain ⟨y,h,rfl⟩ := h
    --> y : ℕ → ↥SS;  h : ∀ (l : ℕ), y l ∈ E l
    --> ⊢ 6 * (2 * (bP f) (∑ l ∈ range n, y l) - (bP (∑ l ∈ range n, y l)) (∑ l ∈ range n, y l)) ≤ (bD f) f
    have e (l) := mEg.1 (h1 l (h l))
    --> e : ∀ (l : ℕ) (f : ↥SS), (bD f) (y l) = ↑l * (↑l + 1) * (bP f) (y l)
    have or (l m) : bP (y l) (y m)=if l=m then SP (y l) (y l) else 0 := by
      split_ifs with z; rw [z]; /-> z : l = m  ⊢ (bP (y m)) (y m) = SP ↑(y m) ↑(y m) -/ rfl
      --> z : ¬l = m  ⊢ (bP (y l)) (y m) = 0
      have a := e l (y m); rw [bDc,bPc,e] at a
      --> a : ↑m * (↑m + 1) * (bP (y l)) (y m) = ↑l * (↑l + 1) * (bP (y l)) (y m)
      exact mul_left_cancel₀ (lne z) (by linarith)
    let c (l : ℕ) : ℝ := if l<2 then 0 else 6/(l*(l+1))
    have q := bDn (f-∑ l ∈ range n, c l • y l)
    --> q : 0 ≤ (bD (f - ∑ l ∈ range n, c l • y l)) (f - ∑ l ∈ range n, c l • y l)
    simp only [map_sub,LinearMap.sub_apply,map_sum,LinearMap.sum_apply,map_smul,LinearMap.smul_apply,bDc (y _) f,e,or,smul_eq_mul,mul_ite,mul_zero,sum_ite_eq',sum_ite_eq] at q ⊢
    --> q : 0 ≤ (bD f) f - ∑ x ∈ range n, c x * (↑x * (↑x + 1) * (bP f) (y x)) - ∑ x ∈ range n, c x * (↑x * (↑x + 1) * (bP f) (y x) - if x ∈ range n then c x * (↑x * (↑x + 1) * SP ↑(y x) ↑(y x)) else 0)
    --> ⊢ 6 * (2 * ∑ x ∈ range n, (bP f) (y x) - ∑ x ∈ range n, if x ∈ range n then SP ↑(y x) ↑(y x) else 0) ≤ (bD f) f
    rw [sub_sub,← sum_add_distrib,sub_nonneg] at q
    --> q : ∑ x ∈ range n, (… + …) ≤ (bD f) f
    rw [mul_sum,← sum_sub_distrib,mul_sum]
    --> ⊢ ∑ i ∈ range n, 6 * (2 * (bP f) (y i) - if i ∈ range n then SP ↑(y i) ↑(y i) else 0) ≤ (bD f) f
    refine le_trans (sum_le_sum fun l hl => ?_) q
    --> l : ℕ;  hl : l ∈ range n
    --> ⊢ 6 * (2 * (bP f) (y l) - if l ∈ range n then SP ↑(y l) ↑(y l) else 0) ≤ c l * (↑l * (↑l + 1) * (bP f) (y l)) + c l * (↑l * (↑l + 1) * (bP f) (y l) - if l ∈ range n then c l * (↑l * (↑l + 1) * SP ↑(y l) ↑(y l)) else 0)
    have p : 0≤SP (y l) (y l) := bPn (y l)
    simp only [if_pos hl,c]
    --> ⊢ 6 * (2 * (bP f) (y l) - SP ↑(y l) ↑(y l)) ≤ (if l < 2 then 0 else 6 / (↑l * (↑l + 1))) * (↑l * (↑l + 1) * (bP f) (y l)) + (if l < 2 then 0 else 6 / (↑l * (↑l + 1))) * (↑l * (↑l + 1) * (bP f) (y l) - (if l < 2 then 0 else 6 / (↑l * (↑l + 1))) * (↑l * (↑l + 1) * SP ↑(y l) ↑(y l)))
    split_ifs with z
    --> z : l < 2
    --> ⊢ … ≤ 0 * (↑l * (↑l + 1) * (bP f) (y l)) + 0 * (↑l * (↑l + 1) * (bP f) (y l) - 0 * (↑l * (↑l + 1) * SP ↑(y l) ↑(y l)))
    · have := h l; simp only [E,if_pos z] at this
      --> this : y l ∈ Eg l ⊓ (bP f).ker
      have : bP f (y l)=0 := this.2
      linarith
    --> z : ¬l < 2
    --> ⊢ … ≤ 6 / (↑l * (↑l + 1)) * (↑l * (↑l + 1) * (bP f) (y l)) + 6 / (↑l * (↑l + 1)) * (↑l * (↑l + 1) * (bP f) (y l) - 6 / (↑l * (↑l + 1)) * (↑l * (↑l + 1) * SP ↑(y l) ↑(y l)))
    · have : (2:ℝ)≤l := by norm_cast; /-> ⊢ 2 ≤ l -/ omega
      have : (6:ℝ)≤l*(l+1) := by nlinarith
      generalize (l*(l+1):ℝ)=L at this
      --> L : ℝ;  this : 6 ≤ L
      --> ⊢ … ≤ 6 / L * (L * (bP f) (y l)) + 6 / L * (L * (bP f) (y l) - 6 / L * (L * SP ↑(y l) ↑(y l)))
      field_simp; /-> ⊢ (2 * (bP f) (y l) - SP ↑(y l) ↑(y l)) * L ≤ (bP f) (y l) * L + ((bP f) (y l) * L - 6 * SP ↑(y l) ↑(y l)) -/ nlinarith
  let P : Subalgebra ℝ C(Sp,ℝ) :=
    { carrier := {g | ∃ p, Po p ∧ ∀ w, g w=p w}
      mul_mem' := fun ⟨p,a,b⟩ ⟨q,c,d⟩ => ⟨_,a.mul c,fun w => by simp [b,d]⟩
      add_mem' := fun ⟨p,a,b⟩ ⟨q,c,d⟩ => ⟨_,a.add c,fun w => by simp [b,d]⟩
      algebraMap_mem' := fun c => ⟨_,.c c,fun _ => rfl⟩ }
  have sep : P.SeparatesPoints := fun x y h => by
    --> x y : ↑Sp;  h : x ≠ y  ⊢ ∃ f ∈ (fun f => ⇑f) '' ↑P, f x ≠ f y
    obtain ⟨k,hk⟩ : ∃ k, x.1 k≠y.1 k := by contrapose! h; ext k; /-> h : ∀ (k : Fin 3), (↑x).ofLp k = (↑y).ofLp k;  k : Fin 3  ⊢ (↑x).ofLp k = (↑y).ofLp k -/ exact h k
    exact ⟨_,⟨⟨fun w => w.1 k,by fun_prop⟩,⟨_,.x k,fun _ => rfl⟩,rfl⟩,hk⟩
  refine le_of_forall_pos_le_add fun e he => ?_
  --> e : ℝ;  he : 0 < e  ⊢ 6 * (bP f) f ≤ (bD f) f + e
  have S := SIrot.1
  --> S : 0 < SI fun x => 1
  obtain ⟨⟨g,p,hp,eq⟩,hg⟩ := ContinuousMap.exists_mem_subalgebra_near_continuous_of_separatesPoints P sep (fun w => f.1 w) ((ssm f).continuous.comp continuous_subtype_val) √(e/6/SI fun _ => 1) (by positivity)
  --> g : C(↑Sp, ℝ);  p : Space → ℝ;  hp : Po p;  eq : ∀ (w : ↑Sp), g w = p ↑w
  --> hg : ∀ (x : ↑Sp), ‖↑⟨g, ⋯⟩ x - ↑f ↑x‖ < √(e / 6 / SI fun x => 1)
  obtain ⟨n,hn⟩ := A hp
  --> n : ℕ;  hn : ⟨p, ⋯⟩ ∈ Dec E n
  have b := B n _ hn
  --> b : 6 * (2 * (bP f) ⟨p, ⋯⟩ - (bP ⟨p, ⋯⟩) ⟨p, ⋯⟩) ≤ (bD f) f
  have := (((spi (ssm f) (ssm f)).add (spi hp.s hp.s)).sub ((spi (ssm f) hp.s).mul 2)).le ((si fun _ => 1).mul (e/6/SI fun _ => 1)) fun w => by
    --> w : ↑Sp  ⊢ ↑f ↑w * ↑f ↑w + p ↑w * p ↑w - 2 * (↑f ↑w * p ↑w) ≤ (e / 6 / SI fun x => 1) * 1
    have : ‖g w-f.1 w‖^2<_ := (lt_sqrt (norm_nonneg _)).1 (hg w)
    --> this : ‖g w - ↑f ↑w‖ ^ 2 < e / 6 / SI fun x => 1
    rw [eq,norm_eq_abs,sq_abs] at this; /-> this : (p ↑w - ↑f ↑w) ^ 2 < e / 6 / SI fun x => 1 -/ linarith
  --> this : SP ↑f ↑f + SP p p - 2 * SP (↑f) p ≤ (e / 6 / SI fun x => 1) * SI fun x => 1
  rw [div_mul_cancel₀ _ S.ne'] at this
  --> this : SP ↑f ↑f + SP p p - 2 * SP (↑f) p ≤ e / 6
  simp only [bPe] at b ⊢; /-> b : 6 * (2 * SP (↑f) p - SP p p) ≤ (bD f) f  ⊢ 6 * SP ↑f ↑f ≤ (bD f) f + e -/ linarith
def Yl : Fin 4 → SS := ![Mn 0 0 0,Mn 1 0 0,Mn 0 1 0,Mn 0 0 1]
def yl : Fin 4 → ℕ := ![0,1,1,1]
def yn (j) := bP (Yl j) (Yl j)
lemma Yo (i j) : bP (Yl i) (Yl j)=if i=j then yn i else 0 := by
  split_ifs with h; rw [h]; /-> h : i = j  ⊢ (bP (Yl j)) (Yl j) = yn j -/ rfl
  --> h : ¬i = j  ⊢ (bP (Yl i)) (Yl j) = 0
  wlog l : i<j generalizing i j
  --> this : ∀ (i j : Fin 4), ¬i = j → i < j → (bP (Yl i)) (Yl j) = 0;  l : ¬i < j
  · rw [bPc]; /-> ⊢ (bP (Yl j)) (Yl i) = 0 -/ exact this j i (Ne.symm h) (by omega)
  --> l : i < j
  let R : Space ≃ₗᵢ[ℝ] Space := LinearIsometryEquiv.piLpCongrRight 2 fun k : Fin 3 => if k.1+1=j.1 then .neg ℝ else .refl ℝ ℝ
  have a := SIrot.2 R _ ((ssm (Yl i)).mul (ssm (Yl j))).continuous
  --> a : (SI fun x => ↑(Yl i) (R x) * ↑(Yl j) (R x)) = SI fun x => ↑(Yl i) x * ↑(Yl j) x
  have b (x) : (Yl i).1 (R x)*(Yl j).1 (R x)= -((Yl i).1 x*(Yl j).1 x) := by
    clear a; fin_cases i <;> fin_cases j <;> simp at l <;> simp [R,Yl,Mn,mn]
  simp only [b,SI,integral_neg] at a
  --> a : -∫ (a : ↑Sp), ↑(Yl i) ↑a * ↑(Yl j) ↑a = ∫ (w : ↑Sp), ↑(Yl i) ↑w * ↑(Yl j) ↑w
  simp only [bPe,SP,SI]; /-> ⊢ ∫ (w : ↑Sp), ↑(Yl i) ↑w * ↑(Yl j) ↑w = 0 -/ linarith
lemma Ye (j) : ∀ f, bD f (Yl j)=yl j*(yl j+1)*bP f (Yl j) := mEg.1 <| by
  --> ⊢ Yl j ∈ Eg (yl j)
  fin_cases j
  --> ⊢ Yl ((fun i => i) ⟨0, ⋯⟩) ∈ Eg (yl ((fun i => i) ⟨0, ⋯⟩))
  exacts [lowE 0 0 0 (by simp),lowE 1 0 0 (by simp),lowE 0 1 0 (by simp),lowE 0 0 1 (by simp)]
def yc (j) (f : SS) := bP f (Yl j)/yn j
lemma yce (j f) : bP f (Yl j)=yc j f*yn j := by
  by_cases h : yn j=0
  --> h : yn j = 0
  · rw [h,mul_zero]; by_contra z
    --> z : ¬(bP f) (Yl j) = 0  ⊢ False
    have := bPn (f-((bP f f+1)/bP f (Yl j)) • Yl j)
    --> this : 0 ≤ (bP (f - (((bP f) f + 1) / (bP f) (Yl j)) • Yl j)) (f - (((bP f) f + 1) / (bP f) (Yl j)) • Yl j)
    simp only [map_sub,map_smul,LinearMap.sub_apply,LinearMap.smul_apply,Yo,h,bPc (Yl j) f,smul_eq_mul,ite_self,mul_zero,sub_zero,div_mul_cancel₀ _ z] at this
    --> this : 0 ≤ (bP f) f - ((bP f) f + 1) - ((bP f) f + 1)
    linarith [bPn f]
  --> h : ¬yn j = 0
  · simp [yc,h]
def yr (f : SS) := f-∑ j, yc j f • Yl j
lemma pars (f) : bP f f=bP (yr f) (yr f)+∑ j, yn j*yc j f^2 := by
  simp [yr,Fin.sum_univ_four,bPc (Yl _) f,Yo,yce _ f]; /-> ⊢ (bP f) f = (bP f) f - (yc 0 f * (yc 0 f * yn 0) + yc 1 f * (yc 1 f * yn 1) + yc 2 f * (yc 2 f * yn 2) + yc 3 f * (yc 3 f * yn 3)) + (yn 0 * yc 0 f ^ 2 + yn 1 * yc 1 f ^ 2 + yn 2 * yc 2 f ^ 2 + yn 3 * yc 3 f ^ 2) -/ ring
lemma gap (f) : 6*bP (yr f) (yr f)+∑ j, yl j*(yl j+1)*yn j*yc j f^2≤bD f f := by
  have o (j) : bP (yr f) (Yl j)=0 := by simp [yr,Yo,yce _ f]
  have := gap0 (yr f) fun i j k h => by
    --> i j k : ℕ;  h : i + j + k < 2  ⊢ (bP (yr f)) (Mn i j k) = 0
    obtain ⟨rfl,rfl,rfl⟩|⟨rfl,rfl,rfl⟩|⟨rfl,rfl,rfl⟩|⟨rfl,rfl,rfl⟩ : (i=0∧j=0∧k=0)∨(i=1∧j=0∧k=0)∨(i=0∧j=1∧k=0)∨(i=0∧j=0∧k=1) := by omega
    --> ⊢ (bP (yr f)) (Mn 0 0 0) = 0
    exacts [o 0,o 1,o 2,o 3]
  --> this : 6 * (bP (yr f)) (yr f) ≤ (bD (yr f)) (yr f)
  have e : bD f f=bD (yr f) (yr f)+∑ j, yl j*(yl j+1)*yn j*yc j f^2 := by
    simp [yr,Fin.sum_univ_four,bDc (Yl _) f,Ye,Yo,yce _ f]; ring
  linarith
def Rad (e m : ℝ) (U : ℝ → ℝ) (f : ℝ → ℝ) := ∀ g : ℝ → ℝ, Continuous g → (∀ r, HasDerivAt f (g r) r) →
  0≤∫ r in (0:ℝ)..12, (e*(r^2*g r^2+m*f r^2)+U r*r^2*f r^2)
def shell {f : Space → ℝ} (h : Sm f) (r : ℝ) : SS := ⟨fun w => f (r • w),show Sm _ by fun_prop⟩
lemma index3 {f} (h : H1 f) {e : ℝ} (he : 0≤e) {U : ℝ → ℝ} (cU : Continuous U) (pU : ∀ r, 12≤r → 0≤U r)
    (iU : MemLp (fun x => U ‖x‖*f x) 2) (r2 : ∀ g, Rad e 6 U g) (r1 : ∀ j, Rad e (yl j*(yl j+1)) U fun r => yc j (shell h.s r)) :
    0≤e*TT f f+ip (fun x => U ‖x‖*f x) f := by
  have I := ((HI.sum univ fun k _ => ipI (h.d k) (h.d k)).mul e).add (ipI iU h.l)
  --> I : HI (fun x => e * ∑ i, D (ev i) f x * D (ev i) f x + U ‖x‖ * f x * f x) (e * ∑ i, ip (D (ev i) f) (D (ev i) f) + ip (fun x => U ‖x‖ * f x) f)
  have c := h.s.continuous
  --> c : Continuous f
  have c' := h.s.continuous_fderiv (by simp)
  --> c' : Continuous (fderiv ℝ f)
  have cY (j) := (ssm (Yl j)).continuous
  --> cY : ∀ (j : Fin 4), Continuous ↑(Yl j)
  let u := shell h.s
  let v (r : ℝ) : SS := ⟨fun w => fderiv ℝ f (r • w) w,show Sm _ from ((h.s.fderiv_right (by simp)).comp (contDiff_id.const_smul r)).clm_apply contDiff_id⟩
  have d (r w) : HasDerivAt (fun r => (u r).1 w) ((v r).1 w) r :=
    (h.s.df _).hasFDerivAt.comp_hasDerivAt r (by simpa using (hasDerivAt_id r).smul_const w)
  have cu : Continuous fun p : ℝ×Space => (u p.1).1 p.2 := by simp only [u,shell]; /-> ⊢ Continuous fun p => f (p.1 • p.2) -/ fun_prop
  have cv : Continuous fun p : ℝ×Space => (v p.1).1 p.2 := by simp only [v]; /-> ⊢ Continuous fun p => (fderiv ℝ f (p.1 • p.2)) p.2 -/ fun_prop
  have cc {u : ℝ → SS} (cu : Continuous fun p : ℝ×Space => (u p.1).1 p.2) (j) : Continuous fun r => yc j (u r) :=
    (SIc (F:=fun r w => (u r).1 w*(Yl j).1 w) (cu.mul (cY j).snd')).div_const _
  have yrE (f x) : (yr f).1 x=f.1 x-∑ j, yc j f*(Yl j).1 x := by simp [yr]
  have cr {u : ℝ → SS} (cu : Continuous fun p : ℝ×Space => (u p.1).1 p.2) : Continuous fun p : ℝ×Space => (yr (u p.1)).1 p.2 := by
    simp only [yrE]; /-> ⊢ Continuous fun p => ↑(u p.1) p.2 - ∑ j, yc j (u p.1) * ↑(Yl j) p.2 -/ exact cu.sub (continuous_finset_sum _ fun j _ => (cc cu j).fst'.mul (cY j).snd')
  have dc (j r) : HasDerivAt (fun r => yc j (u r)) (yc j (v r)) r :=
    (SId (F:=fun r w => (u r).1 w*(Yl j).1 w) (H:=fun r w => (v r).1 w*(Yl j).1 w) (cu.mul (cY j).snd') (cv.mul (cY j).snd') (fun r w => (d r w).mul_const _) r).div_const _
  let A (r w) := e*(r^2*(yr (v r)).1 w^2+6*(yr (u r)).1 w^2)+U r*r^2*(yr (u r)).1 w^2
  let B (j r) := yn j*(e*(r^2*yc j (v r)^2+yl j*(yl j+1)*yc j (u r)^2)+U r*r^2*yc j (u r)^2)
  have cA : Continuous fun p : ℝ×Space => A p.1 p.2 :=
    (continuous_const.mul (((continuous_fst.pow 2).mul ((cr cv).pow 2)).add (continuous_const.mul ((cr cu).pow 2)))).add ((cU.fst'.mul (continuous_fst.pow 2)).mul ((cr cu).pow 2))
  have cB (j) : Continuous (B j) := continuous_const.mul <|
    (continuous_const.mul (((continuous_pow 2).mul ((cc cv j).pow 2)).add (continuous_const.mul ((cc cu j).pow 2)))).add ((cU.mul (continuous_pow 2)).mul ((cc cu j).pow 2))
  have z : (0:ℝ)≤12 := by norm_num
  have pA : 0≤∫ r in Set.Ioc (0:ℝ) 12, SI (A r) := by
    unfold SI; rw [integral_integral_swap]
    --> ⊢ 0 ≤ ∫ (y : ↑Sp), ∫ (x : ℝ) in Set.Ioc 0 12, A x ↑y
    · refine integral_nonneg fun w => ?_
      --> w : ↑Sp  ⊢ 0 w ≤ ∫ (x : ℝ) in Set.Ioc 0 12, A x ↑w
      dsimp only; rw [← intervalIntegral.integral_of_le z]
      --> ⊢ 0 w ≤ ∫ (x : ℝ) in 0..12, A x ↑w
      refine r2 (fun r => (yr (u r)).1 w) (fun r => (yr (v r)).1 w) ((cr cv).comp (Continuous.prodMk_left w.1)) fun r => ?_
      --> r : ℝ  ⊢ HasDerivAt (fun r => ↑(yr (u r)) ↑w) (↑(yr (v r)) ↑w) r
      simp only [yrE]; /-> ⊢ HasDerivAt (fun r => ↑(u r) ↑w - ∑ j, yc j (u r) * ↑(Yl j) ↑w) (↑(v r) ↑w - ∑ j, yc j (v r) * ↑(Yl j) ↑w) r -/ exact (d r w).sub (HasDerivAt.fun_sum fun j _ => (dc j r).mul_const _)
    --> ⊢ Integrable (Function.uncurry fun r w => A r ↑w) ((volume.restrict (Set.Ioc 0 12)).prod volume)
    · rw [← Measure.restrict_univ (μ:=(volume : Measure Sp)),Measure.prod_restrict]
      --> ⊢ Integrable (Function.uncurry fun r w => A r ↑w) ((volume.prod volume).restrict (Set.Ioc 0 12 ×ˢ Set.univ))
      exact ((cA.comp (continuous_id.prodMap continuous_subtype_val)).continuousOn.integrableOn_compact (isCompact_Icc.prod (isCompact_univ (X:=Sp)))).mono_set (Set.prod_mono Set.Ioc_subset_Icc_self le_rfl)
  have pB : 0≤∫ r in Set.Ioc (0:ℝ) 12, ∑ j, B j r := by
    rw [integral_finset_sum _ fun j _ => (cB j).integrableOn_Ioc]
    --> ⊢ 0 ≤ ∑ i, ∫ (a : ℝ) in Set.Ioc 0 12, B i a ∂volume
    refine sum_nonneg fun j _ => ?_
    --> j : Fin 4;  x✝ : j ∈ univ  ⊢ 0 ≤ ∫ (a : ℝ) in Set.Ioc 0 12, B j a ∂volume
    rw [integral_const_mul,← intervalIntegral.integral_of_le z]
    --> ⊢ 0 ≤ yn j * ∫ (x : ℝ) in 0..12, e * (x ^ 2 * yc j (v x) ^ 2 + ↑(yl j) * (↑(yl j) + 1) * yc j (u x) ^ 2) + U x * x ^ 2 * yc j (u x) ^ 2
    exact mul_nonneg (bPn _) (r1 j _ (cc cv j) (dc j))
  obtain ⟨i,q⟩ := polar I.i
  --> i : IntegrableOn (fun r => r ^ 2 * SI fun w => e * ∑ i, D (ev i) f (r • w) * D (ev i) f (r • w) + U ‖r • w‖ * f (r • w) * f (r • w)) (Set.Ioi 0) volume
  --> q : ∫ (x : Space), e * ∑ i, D (ev i) f x * D (ev i) f x + U ‖x‖ * f x * f x = ∫ (r : ℝ) in Set.Ioi 0, r ^ 2 * SI fun w => e * ∑ i, D (ev i) f (r • w) * D (ev i) f (r • w) + U ‖r • w‖ * f (r • w) * f (r • w)
  rw [TT,← I.e,q,← Set.Ioc_union_Ioi_eq_Ioi z,setIntegral_union Set.Ioc_disjoint_Ioi_same measurableSet_Ioi (i.mono_set Set.Ioc_subset_Ioi_self) (i.mono_set (Set.Ioi_subset_Ioi z))]
  --> ⊢ 0 ≤ (∫ (x : ℝ) in Set.Ioc 0 12, x ^ 2 * SI fun w => e * ∑ i, D (ev i) f (x • w) * D (ev i) f (x • w) + U ‖x • w‖ * f (x • w) * f (x • w)) + ∫ (x : ℝ) in Set.Ioi 12, x ^ 2 * SI fun w => e * ∑ i, D (ev i) f (x • w) * D (ev i) f (x • w) + U ‖x • w‖ * f (x • w) * f (x • w)
  refine add_nonneg ((add_nonneg pA pB).trans ?_) (setIntegral_nonneg measurableSet_Ioi fun r hr => mul_nonneg (sq_nonneg _) (integral_nonneg fun w => ?_))
  swap
  --> r : ℝ;  hr : r ∈ Set.Ioi 12;  w : ↑Sp
  --> ⊢ 0 w ≤ (fun w => e * ∑ i, D (ev i) f (r • w) * D (ev i) f (r • w) + U ‖r • w‖ * f (r • w) * f (r • w)) ↑w
  · have := pU ‖r • w.1‖ (by simpa [norm_smul] using (le_of_lt hr).trans (le_abs_self r))
    --> this : 0 ≤ U ‖r • ↑w‖
    simp only [mul_assoc,← sq,Pi.zero_apply]; /-> ⊢ 0 ≤ e * ∑ x, D (ev x) f (r • ↑w) ^ 2 + U ‖r • ↑w‖ * f (r • ↑w) ^ 2 -/ positivity
  --> ⊢ (∫ (r : ℝ) in Set.Ioc 0 12, SI (A r)) + ∫ (r : ℝ) in Set.Ioc 0 12, ∑ j, B j r ≤ ∫ (x : ℝ) in Set.Ioc 0 12, …
  have cS := continuous_finset_sum univ fun j _ => cB j
  --> cS : Continuous fun a => ∑ i, B i a
  rw [← integral_add (SIc cA).integrableOn_Ioc cS.integrableOn_Ioc]
  --> ⊢ ∫ (a : ℝ) in Set.Ioc 0 12, SI (A a) + ∑ i, B i a ∂volume ≤ …
  refine setIntegral_mono_on ((SIc cA).add cS).integrableOn_Ioc (i.mono_set Set.Ioc_subset_Ioi_self) measurableSet_Ioc fun r hr => ?_
  --> r : ℝ;  hr : r ∈ Set.Ioc 0 12
  --> ⊢ SI (A r) + ∑ i, B i r ≤ r ^ 2 * SI fun w => e * ∑ i, D (ev i) f (r • w) * D (ev i) f (r • w) + U ‖r • w‖ * f (r • w) * f (r • w)
  have t (f : SS) : HI (fun w : Sp => f.1 w^2) (bP f f) := (spi (ssm f) (ssm f)).cg (by simp [sq]) rfl
  have a : SI (A r)=_ := (((((t (yr (v r))).mul (r^2)).add ((t (yr (u r))).mul 6)).mul e).add ((t (yr (u r))).mul (U r*r^2))).e
  --> a : SI (A r) = e * (r ^ 2 * (bP (yr (v r))) (yr (v r)) + 6 * (bP (yr (u r))) (yr (u r))) + U r * r ^ 2 * (bP (yr (u r))) (yr (u r))
  have b := ((((t (v r)).mul (r^2)).add (sdi (ssm (u r)) (ssm (u r)))).mul e).add ((t (u r)).mul (U r*r^2))
  --> b : HI (fun x => e * (r ^ 2 * ↑(v r) ↑x ^ 2 + ∑ i, Lr i ↑(u r) ↑x * Lr i ↑(u r) ↑x) + U r * r ^ 2 * ↑(u r) ↑x ^ 2) (e * (r ^ 2 * (bP (v r)) (v r) + SD ↑(u r) ↑(u r)) + U r * r ^ 2 * (bP (u r)) (u r))
  refine le_trans ?_ (b.e.symm.trans ?_).le
  --> ⊢ SI (A r) + ∑ i, B i r ≤ e * (r ^ 2 * (bP (v r)) (v r) + SD ↑(u r) ↑(u r)) + U r * r ^ 2 * (bP (u r)) (u r)
  · have := mul_le_mul_of_nonneg_left (gap (u r)) he
    --> this : e * (6 * (bP (yr (u r))) (yr (u r)) + ∑ j, ↑(yl j) * (↑(yl j) + 1) * yn j * yc j (u r) ^ 2) ≤ e * (bD (u r)) (u r)
    rw [a,pars (u r),pars (v r),← bDe]; simp only [B,Fin.sum_univ_four] at this ⊢; /-> this : e * (6 * (bP (yr (u r))) (yr (u r)) + (↑(yl 0) * (↑(yl 0) + 1) * yn 0 * yc 0 (u r) ^ 2 + ↑(yl 1) * (↑(yl 1) + 1) * yn 1 * yc 1 (u r) ^ 2 + ↑(yl 2) * (↑(yl 2) + 1) * yn 2 * yc 2 (u r) ^ 2 + ↑(yl 3) * (↑(yl 3) + 1) * yn 3 * yc 3 (u r) ^ 2)) ≤ e * (bD (u r)) (u r)  ⊢ (long) -/ linarith
  --> ⊢ ∫ (x : ↑Sp), e * (r ^ 2 * ↑(v r) ↑x ^ 2 + ∑ i, Lr i ↑(u r) ↑x * Lr i ↑(u r) ↑x) + U r * r ^ 2 * ↑(u r) ↑x ^ 2 = …
  rw [SI,← integral_const_mul]; congr 1; ext w
  --> w : ↑Sp
  --> ⊢ e * (r ^ 2 * ↑(v r) ↑w ^ 2 + ∑ i, Lr i ↑(u r) ↑w * Lr i ↑(u r) ↑w) + U r * r ^ 2 * ↑(u r) ↑w ^ 2 = r ^ 2 * (e * ∑ i, D (ev i) f (r • ↑w) * D (ev i) f (r • ↑w) + U ‖r • ↑w‖ * f (r • ↑w) * f (r • ↑w))
  have du (k) : D (ev k) (u r).1 w=r*D (ev k) f (r • w.1) := by
    simp [u,shell,D,fderiv_comp_smul]
  have dv : (v r).1 w=∑ k, w.1 k*D (ev k) f (r • w.1) := by
    have : w.1=∑ k, w.1 k • ev k := by ext k; /-> k : Fin 3  ⊢ (↑w).ofLp k = (∑ k, (↑w).ofLp k • ev k).ofLp k -/ simp
    exact (congrArg (fderiv ℝ f (r • w.1)) this).trans (by simp [D])
  simp only [Lr,du,dv]
  --> ⊢ e * (r ^ 2 * (∑ x, (↑w).ofLp x * D (ev x) f (r • ↑w)) ^ 2 + ∑ x, ((↑w).ofLp x * (r * D (ev (x + 1)) f (r • ↑w)) - (↑w).ofLp (x + 1) * (r * D (ev x) f (r • ↑w))) * ((↑w).ofLp x * (r * D (ev (x + 1)) f (r • ↑w)) - (↑w).ofLp (x + 1) * (r * D (ev x) f (r • ↑w)))) + U r * r ^ 2 * ↑(u r) ↑w ^ 2 = …
  simp [Fin.sum_univ_three,norm_smul,abs_of_pos hr.1,u,shell]
  linear_combination e*r^2*(D (ev 0) f (r • w.1)^2+D (ev 1) f (r • w.1)^2+D (ev 2) f (r • w.1)^2)*sp1 w

end
section
lemma NF (h : Facts) : Facts := h
def In (l h r : ℝ) := 0≤l ∧ l≤r ∧ (0<h → r≤h)
@[fun_prop] lemma gsc (f) : Continuous (gs f) := by unfold gs; /-> ⊢ Continuous fun r => ∑ k ∈ range (gl f), gc f k * rexp (-gx f k * r ^ 2) -/ fun_prop
lemma gxp (F : Facts) (f k) (h : k∈range (gl f)) : 0<gx f k := by
  have b := F.1 (k%14) (by omega)
  --> b : 0 < fa (k % 14) ∧ 0 < pa (k % 14)
  unfold gx; split_ifs with c
  --> c : f < 9  ⊢ 0 < fa (k / 14) * fa (k % 14) / (fa (k / 14) + fa (k % 14))
  · simp [gl,c] at h
    --> h : k < 196
    have := (F.1 (k/14) (by omega)).1
    --> this : 0 < fa (k / 14)
    have := b.1
    --> this : 0 < fa (k % 14)
    positivity
  --> c : ¬f < 9  ⊢ 0 < pa (k % 14)
  · exact b.2
lemma enc (F : Facts) (f) {l h r} (i : In l h r) : low f l h≤gs f r ∧ gs f r≤upp f l h := by
  obtain ⟨a,b,c⟩ := i
  --> a : 0 ≤ l;  b : l ≤ r;  c : 0 < h → r ≤ h
  have r0 := a.trans b
  --> r0 : 0 ≤ r
  have t (k) (m : k∈range (gl f)) : exp (-gx f k*r^2)≤exp (-gx f k*l^2) ∧ eh (gx f k) h≤exp (-gx f k*r^2) := by
    have := gxp F f k m
    --> this : 0 < gx f k
    simp only [eh,neg_mul]
    --> ⊢ rexp (-(gx f k * r ^ 2)) ≤ rexp (-(gx f k * l ^ 2)) ∧ (if 0 < h then rexp (-(gx f k * h ^ 2)) else 0) ≤ rexp (-(gx f k * r ^ 2))
    refine ⟨by gcongr,?_⟩
    --> ⊢ (if 0 < h then rexp (-(gx f k * h ^ 2)) else 0) ≤ rexp (-(gx f k * r ^ 2))
    split_ifs with d
    --> d : 0 < h  ⊢ rexp (-(gx f k * h ^ 2)) ≤ rexp (-(gx f k * r ^ 2))
    · have := c d; /-> this : r ≤ h -/ gcongr
    --> d : ¬0 < h  ⊢ 0 ≤ rexp (-(gx f k * r ^ 2))
    · positivity
  constructor <;> refine sum_le_sum fun k m => ?_ <;> obtain ⟨u,v⟩ := t k m <;> simp only [min_le_iff,le_max_iff] <;>
    rcases le_total 0 (gc f k) with s|s <;> first | (left; nlinarith only [u,s]) | (right; nlinarith only [v,s])
lemma gsab (F : Facts) (f r) : |gs f r|≤gab f := by
  refine (abs_sum_le_sum_abs _ _).trans (sum_le_sum fun k m => ?_)
  --> k : ℕ;  m : k ∈ range (gl f)  ⊢ |gc f k * rexp (-gx f k * r ^ 2)| ≤ |gc f k|
  rw [abs_mul,abs_exp]
  --> ⊢ |gc f k| * rexp (-gx f k * r ^ 2) ≤ |gc f k|
  exact mul_le_of_le_one_right (abs_nonneg _) (exp_le_one_iff.2 (by nlinarith [gxp F f k m,sq_nonneg r]))
lemma gsmo (F : Facts) (f r) : |gs f r| *r^2≤gmo f := by
  refine (mul_le_mul_of_nonneg_right (abs_sum_le_sum_abs _ _) (sq_nonneg r)).trans ?_
  --> ⊢ (∑ i ∈ range (gl f), |gc f i * rexp (-gx f i * r ^ 2)|) * r ^ 2 ≤ gmo f
  rw [sum_mul]; refine sum_le_sum fun k m => ?_
  --> k : ℕ;  m : k ∈ range (gl f)  ⊢ |gc f k * rexp (-gx f k * r ^ 2)| * r ^ 2 ≤ |gc f k| / gx f k
  rw [abs_mul,abs_exp,le_div_iff₀ (gxp F f k m),mul_assoc,mul_assoc]
  --> ⊢ |gc f k| * (rexp (-gx f k * r ^ 2) * (r ^ 2 * gx f k)) ≤ |gc f k|
  refine mul_le_of_le_one_right (abs_nonneg _) ?_
  --> ⊢ rexp (-gx f k * r ^ 2) * (r ^ 2 * gx f k) ≤ 1
  rw [neg_mul,exp_neg,inv_mul_le_one₀ (exp_pos _)]; /-> ⊢ r ^ 2 * gx f k ≤ rexp (gx f k * r ^ 2) -/ linarith [add_one_le_exp (gx f k*r^2)]
lemma cross (p : ℕ → Prop) (h : p 0) (n) : p n ∨ ∃ i<n, p i ∧ ¬p (i+1) := by
  induction n <;> grind
lemma cover {r : ℝ} (h : 0≤r) : ∃ i<210001, In (lo i) (hi i) r := by
  have l (i) : 0≤lo i := by unfold lo; /-> ⊢ 0 ≤ if i = 0 then 0 else 1e-5 * 1.0001 ^ i -/ split_ifs <;> positivity
  obtain a|⟨i,a,b,c⟩ := cross (lo ·≤r) (by simpa [lo]) 210000
  --> a : lo 210000 ≤ r
  · exact ⟨210000,by norm_num,l _,a,by simp [hi]⟩
  --> i : ℕ;  a : i < 210000;  b : lo i ≤ r;  c : ¬lo (i + 1) ≤ r
  · exact ⟨i,by omega,l _,b,fun _ => by rw [hi,if_pos a]; /-> x✝ : 0 < hi i  ⊢ r ≤ lo (i + 1) -/ exact (not_le.1 c).le⟩
lemma ivl {l h r} (i : In l h r) (p : 0<r) : 0≤ iv h ∧ iv h≤r⁻¹ := by
  unfold iv; split_ifs with a
  --> a : 0 < h  ⊢ 0 ≤ 1 / h ∧ 1 / h ≤ r⁻¹
  · have := i.2.2 a
    --> this : r ≤ h
    exact ⟨by positivity,by rw [one_div]; /-> ⊢ h⁻¹ ≤ r⁻¹ -/ gcongr⟩
  --> a : ¬0 < h  ⊢ 0 ≤ 0 ∧ 0 ≤ r⁻¹
  · simp [p.le]
lemma reml {l h r z e} (i : In l h r) (p : 0<r) (hz : 0<z) (he : 0<e) : z/r-e/r^2≤rem z e l h := by
  obtain ⟨u,v⟩ := ivl i p
  --> u : 0 ≤ iv h;  v : iv h ≤ r⁻¹
  unfold rem; split_ifs with a b
  --> a : 0 < h ∧ z * h ≤ e  ⊢ z / r - e / r ^ 2 ≤ 0
  · have : z*r≤e := by nlinarith [i.2.2 a.1]
    rw [sub_nonpos]; field_simp; /-> ⊢ z * r ≤ e -/ exact this
  --> a : ¬(0 < h ∧ z * h ≤ e);  b : 0 < l  ⊢ z / r - e / r ^ 2 ≤ z / l - e * iv h ^ 2
  · have := i.2.1
    --> this : l ≤ r
    rw [div_eq_mul_inv e,← inv_pow]; /-> ⊢ z / r - e * r⁻¹ ^ 2 ≤ z / l - e * iv h ^ 2 -/ gcongr
  --> a : ¬(0 < h ∧ z * h ≤ e);  b : ¬0 < l  ⊢ z / r - e / r ^ 2 ≤ z ^ 2 / (4 * e)
  · field_simp; /-> ⊢ e * (z * r - e) * 4 ≤ z ^ 2 * r ^ 2 -/ nlinarith [sq_nonneg (z*r-2*e)]
lemma kern (F : Facts) {r : ℝ} (p : 0<r) : gs 0 r≤r⁻¹+zz 2 ∧ gs 4 r≤r⁻¹+zz 2 ∧ gs 5 r≤5*r⁻¹+zz 3 := by
  obtain ⟨i,a,b⟩ := cover p.le
  --> i : ℕ;  a : i < 210001;  b : In (lo i) (hi i) r
  obtain ⟨x,y,z⟩ := F.2.1 i a
  --> x : upp 0 (lo i) (hi i) ≤ iv (hi i) + zz 2;  y : upp 4 (lo i) (hi i) ≤ iv (hi i) + zz 2
  --> z : upp 5 (lo i) (hi i) ≤ 5 * iv (hi i) + zz 3
  have := (ivl b p).2
  --> this : iv (hi i) ≤ r⁻¹
  refine ⟨?_,?_,?_⟩ <;> linarith [(enc F 0 b).2,(enc F 4 b).2,(enc F 5 b).2]
lemma dill (F : Facts) {i r} {t : ℝ} (b : In (lo i) (hi i) r) (t1 : 1≤t) (t2 : t≤1.005) : ∃ j<20, ∀ f, dil f i j≤t*gs f (t*r) := by
  obtain ⟨j,a,u,v⟩ : ∃ j : ℕ, j<20 ∧ 1+(j:ℝ)/4000≤t ∧ t≤1+((j:ℝ)+1)/4000 := by
    obtain a|⟨j,a,b,c⟩ := cross (fun j => 1+(j:ℝ)/4000≤t) (by simpa) 19
    --> a : 1 + ↑19 / 4000 ≤ t
    · exact ⟨19,by omega,a,by push_cast; /-> ⊢ t ≤ 1 + (19 + 1) / 4000 -/ linarith⟩
    --> j : ℕ;  a : j < 19;  b : 1 + ↑j / 4000 ≤ t;  c : ¬1 + ↑(j + 1) / 4000 ≤ t
    · exact ⟨j,by omega,b,by push_cast at c; /-> c : ¬1 + (↑j + 1) / 4000 ≤ t  ⊢ t ≤ 1 + (↑j + 1) / 4000 -/ linarith⟩
  refine ⟨j,a,fun f => ?_⟩
  --> f : ℕ
  obtain ⟨x,y,z⟩ := b
  --> x : 0 ≤ lo i;  y : lo i ≤ r;  z : 0 < hi i → r ≤ hi i
  have := (enc F f (l:=(1+(j:ℝ)/4000)*lo i) (h:=(1+((j:ℝ)+1)/4000)*hi i) (r:=t*r) ⟨by positivity,by gcongr,fun h => by
    --> h : 0 < (1 + (↑j + 1) / 4000) * hi i  ⊢ t * r ≤ (1 + (↑j + 1) / 4000) * hi i
    have := z (pos_of_mul_pos_right h (by positivity))
    --> this : r ≤ hi i
    have := x.trans y
    --> this : 0 ≤ r
    gcongr⟩).1
  --> this : low f ((1 + ↑j / 4000) * lo i) ((1 + (↑j + 1) / 4000) * hi i) ≤ gs f (t * r)
  refine le_trans ?_ (mul_le_mul_of_nonneg_left this (by linarith))
  --> ⊢ dil f i j ≤ t * low f ((1 + ↑j / 4000) * lo i) ((1 + (↑j + 1) / 4000) * hi i)
  unfold dil
  --> ⊢ mn2 (1 + ↑j / 4000) (1 + (↑j + 1) / 4000) (low f ((1 + ↑j / 4000) * lo i) ((1 + (↑j + 1) / 4000) * hi i)) ≤ …
  generalize low f _ _=L
  --> L : ℝ  ⊢ mn2 (1 + ↑j / 4000) (1 + (↑j + 1) / 4000) L ≤ t * L
  rcases le_total 0 L with s|s
  --> s : 0 ≤ L
  · exact min_le_of_left_le (by nlinarith)
  --> s : L ≤ 0
  · exact min_le_of_right_le (by nlinarith)
lemma wtl {l h r θ} (i : In l h r) (k : θ^2≤0.07885*r^2) : wt h≤cos θ^2 := by
  unfold wt; split_ifs with a
  --> a : 0 < h  ⊢ max 0 (1 - 7885e-5 * h ^ 2 / 2) ^ 2 ≤ cos θ ^ 2
  · rw [← sq_abs (cos θ)]
    --> ⊢ max 0 (1 - 7885e-5 * h ^ 2 / 2) ^ 2 ≤ |cos θ| ^ 2
    refine pow_le_pow_left₀ (le_max_left _ _) (max_le (abs_nonneg _) ?_) 2
    --> ⊢ 1 - 7885e-5 * h ^ 2 / 2 ≤ |cos θ|
    linarith [pow_le_pow_left₀ (i.1.trans i.2.1) (i.2.2 a) 2,one_sub_sq_div_two_le_cos (x:=θ),le_abs_self (cos θ)]
  --> a : ¬0 < h  ⊢ 0 ≤ cos θ ^ 2
  · positivity
lemma major (F : Facts) {r t : ℝ} (p : 0<r) (t1 : 1≤t) (t2 : t≤1.005) :
    (∀ θ, θ^2≤0.07885*r^2 → 5/r-gs 2 r≤hh 0/r^2+zz 0+cos θ^2*(t*gs 9 (t*r))) ∧ 6/r-6*gs 1 r≤hh 1/r^2+zz 1+t*gs 10 (t*r) := by
  obtain ⟨i,a,b⟩ := cover p.le
  --> i : ℕ;  a : i < 210001;  b : In (lo i) (hi i) r
  obtain ⟨j,c,d⟩ := dill F b t1 t2
  --> j : ℕ;  c : j < 20;  d : ∀ (f : ℕ), dil f i j ≤ t * gs f (t * r)
  obtain ⟨x,y⟩ := F.2.2.1 i a j c
  --> x : nB i ≤ zz 0 + mw (wt (hi i)) (dil 9 i j);  y : nC i ≤ zz 1 + dil 10 i j
  obtain ⟨-,-,h0,h1,-⟩ := F.2.2.2.1
  --> h0 : 0 < hh 0;  h1 : 0 < hh 1
  rw [nB] at x; rw [nC] at y
  --> x : rem 5 (hh 0) (lo i) (hi i) - low 2 (lo i) (hi i) ≤ zz 0 + mw (wt (hi i)) (dil 9 i j)
  --> y : rem 6 (hh 1) (lo i) (hi i) - 6 * low 1 (lo i) (hi i) ≤ zz 1 + dil 10 i j
  refine ⟨fun θ k => ?_,by linarith [reml (z:=6) b p (by simp) h1,(enc F 1 b).1,d 10]⟩
  --> θ : ℝ;  k : θ ^ 2 ≤ 7885e-5 * r ^ 2
  --> ⊢ 5 / r - gs 2 r ≤ hh 0 / r ^ 2 + zz 0 + cos θ ^ 2 * (t * gs 9 (t * r))
  have : mw (wt (hi i)) (dil 9 i j)≤cos θ^2*dil 9 i j := by
    rcases le_total 0 (dil 9 i j) with s|s
    --> s : 0 ≤ dil 9 i j
    · exact min_le_of_left_le (by nlinarith [wtl b k])
    --> s : dil 9 i j ≤ 0
    · exact min_le_of_right_le (by nlinarith [cos_sq_le_one θ])
  linarith [reml (z:=5) b p (by simp) h0,(enc F 2 b).1,mul_le_mul_of_nonneg_left (d 9) (sq_nonneg (cos θ))]
lemma ricc {e m u l h x y : ℝ} {U f g : ℝ → ℝ} (he : 0≤e) (l0 : 0≤l) (lh : l<h) (R : ric e m u l h x y≤0) (cU : Continuous U)
    (hU : ∀ r, In l h r → -u≤U r) (cg : Continuous g) (d : ∀ r, HasDerivAt f (g r) r) :
    e*h*y*f h^2-e*l*x*f l^2≤∫ r in l..h, (e*(r^2*g r^2+m*f r^2)+U r*r^2*f r^2) := by
  have cf : Continuous f := Differentiable.continuous fun r => (d r).differentiableAt
  unfold ric at R
  --> R : e * (max ((y - x) / (h - l) * l) ((y - x) / (h - l) * h) + max (x + x ^ 2) (y + y ^ 2) - m) + max (u * l ^ 2) (u * h ^ 2) ≤ 0
  have E : x+(y-x)/(h-l)*(h-l)=y := by rw [div_mul_cancel₀ _ (by linarith)]; /-> ⊢ x + (y - x) = y -/ ring
  generalize (y-x)/(h-l)=s at *
  --> s : ℝ
  --> R : e * (max (s * l) (s * h) + max (x + x ^ 2) (y + y ^ 2) - m) + max (u * l ^ 2) (u * h ^ 2) ≤ 0
  --> E : x + s * (h - l) = y
  have t (r : ℝ) := ((((hasDerivAt_id' r).const_mul e).fun_mul ((((hasDerivAt_id' r).sub_const l).const_mul s).const_add x)).fun_mul ((d r).fun_pow 2))
  --> t : ∀ (r : ℝ), HasDerivAt (fun i => e * i * (x + s * (i - l)) * f i ^ 2) ((e * 1 * (x + s * (r - l)) + e * r * (s * 1)) * f r ^ 2 + e * r * (x + s * (r - l)) * (↑2 * f r ^ (2 - 1) * g r)) r
  refine le_trans (by simp [E]) (intervalIntegral.sub_le_integral_of_hasDeriv_right_of_le lh.le (by fun_prop) (fun r _ => (t r).hasDerivWithinAt) (Continuous.integrableOn_Icc (by fun_prop)) fun r ⟨a,b⟩ => ?_)
  --> r : ℝ;  x✝ : r ∈ Set.Ioo l h;  a : l < r;  b : r < h
  --> ⊢ (e * 1 * (x + s * (r - l)) + e * r * (s * 1)) * f r ^ 2 + e * r * (x + s * (r - l)) * (↑2 * f r ^ (2 - 1) * g r) ≤ …
  have M (s a b c : ℝ) (p : a≤b) (q : b≤c) : s*b ≤ max (s*a) (s*c) := by
    rcases le_total 0 s with z|z
    --> z : 0 ≤ s
    · exact le_max_of_le_right (by nlinarith only [z,q])
    --> z : s ≤ 0
    · exact le_max_of_le_left (by nlinarith only [z,p])
  have m1 := M s l r h a.le b.le
  --> m1 : s * r ≤ max (s * l) (s * h)
  have m2 := M u (l^2) (r^2) (h^2) (by gcongr) (by gcongr; /-> ⊢ 0 ≤ r -/ linarith)
  --> m2 : u * r ^ 2 ≤ max (u * l ^ 2) (u * h ^ 2)
  have o : (x≤x+s*(r-l) ∧ x+s*(r-l)≤y) ∨ (y≤x+s*(r-l) ∧ x+s*(r-l)≤x) := by
    refine (le_total 0 s).imp ?_ ?_ <;> intro z <;> constructor <;> nlinarith only [z,a,b,E]
  generalize x+s*(r-l)=B at *
  --> B : ℝ;  o : x ≤ B ∧ B ≤ y ∨ y ≤ B ∧ B ≤ x
  --> ⊢ (e * 1 * B + e * r * (s * 1)) * f r ^ 2 + e * r * B * (↑2 * f r ^ (2 - 1) * g r) ≤ …
  have m3 : B+B^2≤ max (x+x^2) (y+y^2) := by
    rw [le_max_iff]
    --> ⊢ B + B ^ 2 ≤ x + x ^ 2 ∨ B + B ^ 2 ≤ y + y ^ 2
    rcases o with ⟨p,q⟩|⟨p,q⟩ <;> rcases le_total B (-1/2) with z|z <;> first | (left; nlinarith only [p,q,z]) | (right; nlinarith only [p,q,z])
  have : 0≤e*(m-B-B^2-s*r)+U r*r^2 := by
    linarith [mul_le_mul_of_nonneg_left (add_le_add m1 m3) he,mul_le_mul_of_nonneg_left (hU r ⟨l0,a.le,fun _ => b.le⟩) (sq_nonneg r)]
  norm_num
  --> ⊢ (e * B + e * r * s) * f r ^ 2 + e * r * B * (2 * f r * g r) ≤ …
  linarith [mul_nonneg this (sq_nonneg (f r)),mul_nonneg he (sq_nonneg (r*g r-B*f r))]
lemma radial (F : Facts) {s l : ℕ} (hs : s<2) (hl : l<3) (f : ℝ → ℝ) (z : ∀ k<2-s-l, f (rz s l k/10000)=0) :
    Rad (ee s) (l*(l+1)) (fun r => kk s-gs (9+s) r) f := by
  intro g cg d
  --> g : ℝ → ℝ;  cg : Continuous g;  d : ∀ (r : ℝ), HasDerivAt f (g r) r
  --> ⊢ 0 ≤ ∫ (r : ℝ) in 0..12, ee s * (r ^ 2 * g r ^ 2 + ↑l * (↑l + 1) * f r ^ 2) + (fun r => kk s - gs (9 + s) r) r * r ^ 2 * f r ^ 2
  have cf : Continuous f := Differentiable.continuous fun r => (d r).differentiableAt
  have ⟨_,_,_,⟨e0,e1,_⟩,R,B,_⟩ := F
  --> left✝² : ∀ i < 14, 0 < fa i ∧ 0 < pa i
  --> left✝¹ : ∀ i < 210001, upp 0 (lo i) (hi i) ≤ iv (hi i) + zz 2 ∧ upp 4 (lo i) (hi i) ≤ iv (hi i) + zz 2 ∧ upp 5 (lo i) (hi i) ≤ 5 * iv (hi i) + zz 3
  --> left✝ : ∀ i < 210001, ∀ j < 20, nB i ≤ zz 0 + mw (wt (hi i)) (dil 9 i j) ∧ nC i ≤ zz 1 + dil 10 i j
  --> e0 : 0 < ee 0;  e1 : 0 < ee 1
  --> right✝¹ : 0 < hh 0 ∧ 0 < hh 1 ∧ ee 0 + ee 1 + 8 * hh 0 + 4 * hh 1 ≤ 0.5
  --> R : ∀ i < 120000, ∀ s < 2, ∀ l < 3, ric (ee s) (↑l * (↑l + 1)) (upp (9 + s) (↑i / 10000) ((↑i + 1) / 10000) - kk s) (↑i / 10000) ((↑i + 1) / 10000) (bl s l i) (rb s l (i + 1)) ≤ 0
  --> B : ∀ s < 2, ∀ l < 3, 0 ≤ rb s l 120000 ∧ upp (9 + s) 12 0 ≤ kk s
  have he : 0≤ee s := by interval_cases s <;> linarith
  have t (n : ℕ) (h : n≤120000) : ee s*(n/10000)*rb s l n*f (n/10000)^2≤∫ r in (0:ℝ)..(n/10000), (ee s*(r^2*g r^2+l*(l+1)*f r^2)+(kk s-gs (9+s) r)*r^2*f r^2) := by
    induction n with
    --> h : 0 ≤ 120000  ⊢ ee s * (↑0 / 10000) * rb s l 0 * f (↑0 / 10000) ^ 2 ≤ ∫ (r : ℝ) in 0..↑0 / 10000, …
    | zero => simp
    | succ n ih =>
      --> ih : n ≤ 120000 → ee s * (↑n / 10000) * rb s l n * f (↑n / 10000) ^ 2 ≤ ∫ (r : ℝ) in 0..↑n / 10000, ee s * (r ^ 2 * g r ^ 2 + ↑l * (↑l + 1) * f r ^ 2) + (kk s - gs (9 + s) r) * r ^ 2 * f r ^ 2
      --> h : n + 1 ≤ 120000
      --> ⊢ ee s * (↑(n + 1) / 10000) * rb s l (n + 1) * f (↑(n + 1) / 10000) ^ 2 ≤ ∫ (r : ℝ) in 0..↑(n + 1) / 10000, …
      have a := ricc (U:=fun r => kk s-gs (9+s) r) he (by positivity) (by linarith) (R n h s hs l hl) (by fun_prop) (fun r i => by linarith [(enc F (9+s) i).2]) cg d
      --> a : ee s * ((↑n + 1) / 10000) * rb s l (n + 1) * f ((↑n + 1) / 10000) ^ 2 - ee s * (↑n / 10000) * bl s l n * f (↑n / 10000) ^ 2 ≤ ∫ (r : ℝ) in ↑n / 10000..(↑n + 1) / 10000, ee s * (r ^ 2 * g r ^ 2 + ↑l * (↑l + 1) * f r ^ 2) + (kk s - gs (9 + s) r) * r ^ 2 * f r ^ 2
      have b : ee s*(n/10000)*bl s l n*f (n/10000)^2=ee s*(n/10000)*rb s l n*f (n/10000)^2 := by
        unfold bl; split_ifs with c
        --> c : 0 < 2 - s - l ∧ n = rz s l 0 ∨ 1 < 2 - s - l ∧ n = rz s l 1
        --> ⊢ ee s * (↑n / 10000) * 500 * f (↑n / 10000) ^ 2 = ee s * (↑n / 10000) * rb s l n * f (↑n / 10000) ^ 2
        · rcases c with ⟨c,e⟩|⟨c,e⟩ <;> simp [e,z _ c]
        --> c : ¬(0 < 2 - s - l ∧ n = rz s l 0 ∨ 1 < 2 - s - l ∧ n = rz s l 1)
        --> ⊢ ee s * (↑n / 10000) * rb s l n * f (↑n / 10000) ^ 2 = ee s * (↑n / 10000) * rb s l n * f (↑n / 10000) ^ 2
        · rfl
      rw [← intervalIntegral.integral_add_adjacent_intervals (b:=n/10000) (Continuous.intervalIntegrable (by fun_prop) _ _) (Continuous.intervalIntegrable (by fun_prop) _ _)]
      --> ⊢ … ≤ (∫ (x : ℝ) in 0..↑n / 10000, ee s * (x ^ 2 * g x ^ 2 + ↑l * (↑l + 1) * f x ^ 2) + (kk s - gs (9 + s) x) * x ^ 2 * f x ^ 2) + ∫ (x : ℝ) in ↑n / 10000..↑(n + 1) / 10000, ee s * (x ^ 2 * g x ^ 2 + ↑l * (↑l + 1) * f x ^ 2) + (kk s - gs (9 + s) x) * x ^ 2 * f x ^ 2
      push_cast; /-> ⊢ ee s * ((↑n + 1) / 10000) * rb s l (n + 1) * f ((↑n + 1) / 10000) ^ 2 ≤ … + ∫ (x : ℝ) in ↑n / 10000..(↑n + 1) / 10000, … -/ linarith [ih (by omega)]
  have a := t _ le_rfl
  --> a : ee s * (↑120000 / 10000) * rb s l 120000 * f (↑120000 / 10000) ^ 2 ≤ ∫ (r : ℝ) in 0..↑120000 / 10000, ee s * (r ^ 2 * g r ^ 2 + ↑l * (↑l + 1) * f r ^ 2) + (kk s - gs (9 + s) r) * r ^ 2 * f r ^ 2
  rw [show ((120000:ℕ):ℝ)/10000=12 by norm_num] at a
  --> a : ee s * 12 * rb s l 120000 * f 12 ^ 2 ≤ ∫ (r : ℝ) in 0..12, …
  have := (B s hs l hl).1
  --> this : 0 ≤ rb s l 120000
  exact le_trans (by positivity) a
lemma H1.lin {f g} (h : H1 f) (k : H1 g) (a b : ℝ) : H1 (a • f+b • g) := by
  simpa [Pi.add_def] using H1.sum univ ![a,b] (f:=![f,g]) (by simp [h,k])
def HS : Submodule ℝ (Space → ℝ) where
  carrier := {f | H1 f}
  zero_mem' := H1.sum (∅:Finset ℕ) 0 (f:=0) (by simp)
  add_mem' h k := by simpa using H1.lin h k 1 1
  smul_mem' a f h := by simpa using H1.lin h h a 0
lemma hs1 (f : HS) : H1 f.1 := f.2
lemma gsL (F : Facts) (s) {f : Space → ℝ} (h : MemLp f 2) (c : Space) : MemLp (fun x => gs s ‖x-c‖*f x) 2 :=
  h.of_le_mul (c:=gab s) ((Continuous.aestronglyMeasurable (by fun_prop)).mul h.1) (ae_of_all _ fun x => by rw [norm_mul]; gcongr; /-> ⊢ ‖gs s ‖x - c‖‖ ≤ gab s -/ exact gsab F _ _)
def Md (s o : ℕ) (c : Space) (f g : Space → ℝ) (x : Space) := ee s*∑ k, D (ev k) f x*D (ev k) g x+(kk s-o*gs (9+s) ‖x-c‖)*f x*g x
lemma MdI (F : Facts) (s o c) {f g} (h : H1 f) (k : H1 g) : HI (Md s o c f g) (ee s*TT f g+kk s*ip f g-o*ip f fun x => gs (9+s) ‖x-c‖*g x) :=
  ((((HI.sum univ fun i _ => ipI (h.d i) (k.d i)).mul (ee s)).add ((ipI h.l k.l).mul (kk s))).sub ((ipI h.l (gsL F (9+s) k.l c)).mul o)).cg (fun x => by unfold Md; ring) rfl
def MM (F : Facts) (s o : ℕ) (c : Space) : HS →ₗ[ℝ] HS →ₗ[ℝ] ℝ := mkB (fun f g : HS => ∫ x, Md s o c f.1 g.1 x)
  (fun f g => by congr 1; ext x; simp only [Md,Fin.sum_univ_three]; ring) fun a b f g h => by
  --> ⊢ ∫ (x : Space), Md s o c (↑(a • f + b • g)) (↑h) x = (a * ∫ (x : Space), Md s o c (↑f) (↑h) x) + b * ∫ (x : Space), Md s o c (↑g) (↑h) x
  refine ((((HI.of (MdI F s o c (hs1 f) (hs1 h)).i).mul a).add ((HI.of (MdI F s o c (hs1 g) (hs1 h)).i).mul b)).cg (fun x => ?_) rfl).e
  --> x : Space  ⊢ a * Md s o c (↑f) (↑h) x + b * Md s o c (↑g) (↑h) x = Md s o c (↑(a • f + b • g)) (↑h) x
  change _=Md s o c (fun x => a*f.1 x+b*g.1 x) _ _
  --> ⊢ a * Md s o c (↑f) (↑h) x + b * Md s o c (↑g) (↑h) x = Md s o c (fun x => a * ↑f x + b * ↑g x) (↑h) x
  simp only [Md,Fin.sum_univ_three,Dadd (contDiff_const.mul (hs1 f).s) (contDiff_const.mul (hs1 g).s),Dcm (hs1 _).s]; ring
lemma MMe (F s o c f g) : MM F s o c f g=∫ x, Md s o c f.1 g.1 x := rfl
lemma Dsh (f : Space → ℝ) (c v) : D v (fun x => f (x+c))=fun x => D v f (x+c) := by ext x; /-> x : Space  ⊢ D v (fun x => f (x + c)) x = D v f (x + c) -/ simp only [D,fderiv_comp_add_right]
lemma H1.sh {f} (h : H1 f) (c) : H1 fun x => f (x+c) :=
  ⟨h.s.comp (by fun_prop),h.l.comp_measurePreserving (measurePreserving_add_right _ c),fun k => by
    --> ⊢ MemLp (D (ev k) fun x => f (x + c)) 2 volume
    rw [Dsh]; /-> ⊢ MemLp (fun x => D (ev k) f (x + c)) 2 volume -/ exact (h.d k).comp_measurePreserving (measurePreserving_add_right _ c)⟩
def shL (c : Space) (r : ℝ) : HS →ₗ[ℝ] SS := ⟨⟨fun f => shell ((hs1 f).sh c).s r,fun _ _ => rfl⟩,fun _ _ => rfl⟩
def nod (c : Space) (s : ℕ) (j : Fin 4) (k : ℕ) : HS →ₗ[ℝ] ℝ := LinearMap.flip bP (Yl j) ∘ₗ shL c (rz s (min j.1 1) k/10000)
lemma MMp (F s c) (hs : s<2) (f) (z : ∀ j : Fin 4, ∀ k<2-s-min j.1 1, nod c s j k f=0) : 0≤MM F s 1 c f f := by
  have ⟨_,_,_,⟨e0,e1,_⟩,_,B,_⟩ := F
  --> left✝³ : ∀ i < 14, 0 < fa i ∧ 0 < pa i
  --> left✝² : ∀ i < 210001, upp 0 (lo i) (hi i) ≤ iv (hi i) + zz 2 ∧ upp 4 (lo i) (hi i) ≤ iv (hi i) + zz 2 ∧ upp 5 (lo i) (hi i) ≤ 5 * iv (hi i) + zz 3
  --> left✝¹ : ∀ i < 210001, ∀ j < 20, nB i ≤ zz 0 + mw (wt (hi i)) (dil 9 i j) ∧ nC i ≤ zz 1 + dil 10 i j
  --> e0 : 0 < ee 0;  e1 : 0 < ee 1
  --> right✝¹ : 0 < hh 0 ∧ 0 < hh 1 ∧ ee 0 + ee 1 + 8 * hh 0 + 4 * hh 1 ≤ 0.5
  --> left✝ : ∀ i < 120000, ∀ s < 2, ∀ l < 3, ric (ee s) (↑l * (↑l + 1)) (upp (9 + s) (↑i / 10000) ((↑i + 1) / 10000) - kk s) (↑i / 10000) ((↑i + 1) / 10000) (bl s l i) (rb s l (i + 1)) ≤ 0
  --> B : ∀ s < 2, ∀ l < 3, 0 ≤ rb s l 120000 ∧ upp (9 + s) 12 0 ≤ kk s  ⊢ 0 ≤ ((MM ⋯ s 1 c) f) f
  have he : 0≤ee s := by interval_cases s <;> linarith
  have h := (hs1 f).sh c
  --> h : H1 fun x => ↑f (x + c)
  have m : MemLp (fun x => (kk s-gs (9+s) ‖x‖)*f.1 (x+c)) 2 := by
    simpa [sub_mul,Pi.sub_def] using (h.l.const_mul (kk s)).sub (gsL F (9+s) h.l 0)
  refine (index3 h he (U:=fun r => kk s-gs (9+s) r) (by fun_prop) (fun r hr => ?_) m (fun g => ?_) fun j => ?_).trans_eq ?_
  --> r : ℝ;  hr : 12 ≤ r  ⊢ 0 ≤ kk s - gs (9 + s) r
  · linarith [(B s hs 0 (by simp)).2,(enc F (9+s) (l:=12) (h:=0) ⟨by simp,hr,by simp⟩).2]
  --> g : ℝ → ℝ  ⊢ Rad (ee s) 6 (fun r => kk s - gs (9 + s) r) g
  · convert radial F hs (l:=2) (by simp) g (by omega); /-> ⊢ 6 = ↑2 * (↑2 + 1) -/ norm_num
  --> j : Fin 4
  --> ⊢ Rad (ee s) (↑(yl j) * (↑(yl j) + 1)) (fun r => kk s - gs (9 + s) r) fun r => yc j (shell ⋯ r)
  · have : yl j=(min j.1 1:ℕ) := by fin_cases j <;> simp [yl]
    rw [this]; /-> ⊢ Rad (ee s) (↑(min (↑j) 1) * (↑(min (↑j) 1) + 1)) (fun r => kk s - gs (9 + s) r) fun r => yc j (shell ⋯ r) -/ exact radial F hs (by omega) _ fun k hk => div_eq_zero_iff.2 (.inl (z j k hk))
  --> ⊢ ((ee s * TT (fun x => ↑f (x + c)) fun x => ↑f (x + c)) + ip (fun x => (kk s - gs (9 + s) ‖x‖) * ↑f (x + c)) fun x => ↑f (x + c)) = ((MM ⋯ s 1 c) f) f
  · change _=∫ x, Md s 1 c f.1 f.1 x
    --> ⊢ … = ∫ (x : Space), Md s 1 c (↑f) (↑f) x
    rw [← integral_add_right_eq_self _ c]
    --> ⊢ … = ∫ (x : Space), Md s 1 c (↑f) (↑f) (x + c) ∂volume
    exact ((((HI.sum univ fun k _ => ipI (h.d k) (h.d k)).mul (ee s)).add (ipI m h.l)).cg (fun x => by simp [Md,Dsh]) rfl).e.symm
lemma kkp (F : Facts) : 0 ≤ kk 0 ∧ 0 ≤ kk 1 ∧ 1.005*(kk 0+kk 1) ≤ kap := F.2.2.2.2.2.2.2.2.2.2.2.1
lemma MMi (F n s c) (hs : s<2) : ∃ L : Fin (Numerics.on n s*(5-4*s)) → HS →ₗ[ℝ] ℝ, ∀ f, (∀ i, L i f=0) → 0≤MM F s (Numerics.on n s) c f f := by
  obtain h|h : Numerics.on n s=0 ∨ Numerics.on n s=1 := by unfold Numerics.on; /-> ⊢ (if n + s = 1 then 0 else 1) = 0 ∨ (if n + s = 1 then 0 else 1) = 1 -/ split_ifs <;> simp
  all_goals rw [h]
  --> ⊢ ∃ L, ∀ (f : ↥HS), (∀ (i : Fin (0 * (5 - 4 * s))), (L i) f = 0) → 0 ≤ ((MM F s 0 c) f) f
  · refine ⟨0,fun f _ => integral_nonneg fun x => ?_⟩
    --> f : ↥HS;  x✝ : ∀ (i : Fin (0 * (5 - 4 * s))), (0 i) f = 0;  x : Space  ⊢ 0 x ≤ Md s 0 c (↑f) (↑f) x
    have ⟨e0,e1,_⟩ := F.2.2.2.1
    --> e0 : 0 < ee 0;  e1 : 0 < ee 1;  right✝ : 0 < hh 0 ∧ 0 < hh 1 ∧ ee 0 + ee 1 + 8 * hh 0 + 4 * hh 1 ≤ 0.5
    have ⟨k0,k1,_⟩ := kkp F
    --> k0 : 0 ≤ kk 0;  k1 : 0 ≤ kk 1;  right✝ : 1.005 * (kk 0 + kk 1) ≤ kap
    simp only [Md,Nat.cast_zero,zero_mul,sub_zero,mul_assoc,← sq,Pi.zero_apply]
    --> ⊢ 0 ≤ ee s * ∑ x_1, D (ev x_1) (↑f) x ^ 2 + kk s * ↑f x ^ 2
    interval_cases s <;> positivity
  --> h : on n s = 1
  --> ⊢ ∃ L, ∀ (f : ↥HS), (∀ (i : Fin (1 * (5 - 4 * s))), (L i) f = 0) → 0 ≤ ((MM F s 1 c) f) f
  interval_cases s
  --> hs : 0 < 2;  h : on n 0 = 1
  --> ⊢ ∃ L, ∀ (f : ↥HS), (∀ (i : Fin (1 * (5 - 4 * 0))), (L i) f = 0) → 0 ≤ ((MM F 0 1 c) f) f
  · refine ⟨![nod c 0 0 0,nod c 0 0 1,nod c 0 1 0,nod c 0 2 0,nod c 0 3 0],fun f z => MMp F _ c hs f fun j k hk => ?_⟩
    --> f : ↥HS
    --> z : ∀ (i : Fin (1 * (5 - 4 * 0))), (![nod c 0 0 0, nod c 0 0 1, nod c 0 1 0, nod c 0 2 0, nod c 0 3 0] i) f = 0
    --> j : Fin 4;  k : ℕ;  hk : k < 2 - 0 - min (↑j) 1  ⊢ (nod c 0 j k) f = 0
    fin_cases j <;> norm_num at hk
    --> hk : k ≤ 1  ⊢ (nod c 0 ((fun i => i) ⟨0, ⋯⟩) k) f = 0
    · interval_cases k; /-> hk : 0 ≤ 1  ⊢ (nod c 0 ((fun i => i) ⟨0, ⋯⟩) 0) f = 0 -/ exacts [z 0,z 1]
    --> hk : k = 0  ⊢ (nod c 0 ((fun i => i) ⟨1, ⋯⟩) k) f = 0
    all_goals subst hk
    --> ⊢ (nod c 0 ((fun i => i) ⟨1, ⋯⟩) 0) f = 0
    exacts [z 2,z 3,z 4]
  --> hs : 1 < 2;  h : on n 1 = 1
  --> ⊢ ∃ L, ∀ (f : ↥HS), (∀ (i : Fin (1 * (5 - 4 * 1))), (L i) f = 0) → 0 ≤ ((MM F 1 1 c) f) f
  · refine ⟨![nod c 1 0 0],fun f z => MMp F _ c hs f fun j k hk => ?_⟩
    --> f : ↥HS;  z : ∀ (i : Fin (1 * (5 - 4 * 1))), (![nod c 1 0 0] i) f = 0;  j : Fin 4;  k : ℕ
    --> hk : k < 2 - 1 - min (↑j) 1  ⊢ (nod c 1 j k) f = 0
    obtain ⟨rfl,rfl⟩ : j=0 ∧ k=0 := by omega
    --> ⊢ (nod c 1 0 0) f = 0
    exact z 0
lemma goer {X Y ι : Type} [AddCommGroup X] [Module ℝ X] [AddCommGroup Y] [Module ℝ Y] [FiniteDimensional ℝ Y] [Fintype ι]
    (Q : X →ₗ[ℝ] X →ₗ[ℝ] ℝ) (s : ∀ x y, Q x y=Q y x) (L : X →ₗ[ℝ] Y) (p : ∀ x, L x=0 → 0≤Q x x) (W : ι → X) (d : Fintype.card ι=Module.finrank ℝ Y)
    (n : ∀ c : ι → ℝ, ∑ i, ∑ j, c i*c j*Q (W j) (W i)≤-∑ i, c i^2) (x) : 0≤Q x x+∑ i, Q x (W i)^2 := by
  let T := Fintype.linearCombination ℝ W
  have N (c) : Q (T c) (T c)≤-∑ i, c i^2 := by simpa [T,Fintype.linearCombination_apply,mul_sum,mul_assoc] using n c
  have I : Function.Injective (L ∘ₗ T) := (injective_iff_map_eq_zero _).2 fun c h => funext fun i => by
    --> c : ι → ℝ;  h : (L ∘ₗ T) c = 0;  i : ι  ⊢ c i = 0 i
    have := single_le_sum (f:=fun i => c i^2) (fun i _ => sq_nonneg _) (mem_univ i)
    --> this : c i ^ 2 ≤ ∑ x, c x ^ 2
    exact (sq_nonpos_iff _).1 (by linarith [p (T c) h,N c])
  obtain ⟨c,h⟩ := (LinearMap.injective_iff_surjective_of_finrank_eq_finrank (by simpa using d)).1 I (L x)
  --> c : ι → ℝ;  h : (L ∘ₗ T) c = L x
  have a := p (x-T c) (by simp [← h])
  --> a : 0 ≤ (Q (x - T c)) (x - T c)
  simp only [map_sub,LinearMap.sub_apply,s (T c) x] at a
  --> a : 0 ≤ (Q x) x - (Q x) (T c) - ((Q x) (T c) - (Q (T c)) (T c))
  have : -2*Q x (T c)≤∑ i, c i^2+∑ i, Q x (W i)^2 := by
    simp only [T,Fintype.linearCombination_apply,map_sum,map_smul,smul_eq_mul,mul_sum,← sum_add_distrib]
    --> ⊢ ∑ i, -2 * (c i * (Q x) (W i)) ≤ ∑ x_1, (c x_1 ^ 2 + (Q x) (W x_1) ^ 2)
    exact sum_le_sum fun i _ => by linarith [sq_nonneg (c i+Q x (W i))]
  linarith [N c]

end
section
lemma HI.sh2 {f : Space → ℝ} {a} (h : HI f a) (c : Space) : HI (fun x => f (x+c)) a := HI.sh (-c) (by simpa using h)
def sp (q : Fin 3) : ℕ := if q=2 then 0 else 1
lemma sp2 (q) : sp q<2 := by unfold sp; /-> ⊢ (if q = 2 then 0 else 1) < 2 -/ split_ifs <;> omega
def Pf (q : Fin 3) (x : Space) : ℝ := sp q*x q+(1-sp q)
lemma quad {s : ℝ} (h : 0<s) (q r) (a b c d e f : ℝ) : HI (fun x => Pf q x*Pf r x*(a+b*x 2+c*‖x‖^2)*(d+e*x 2+f*‖x‖^2)*G s 0 x)
    ((if q=r then 1 else 0)*(gn s/(2*s)^sp q)*(a*d+((a*f+c*d)*(3+2*sp q)+b*e)/(2*s)+c*f*(3+2*sp q)*(5+2*sp q)/(4*s^2))) := by
  let A : Fin 3 → ℕ := ![1,0,0]
  let B : Fin 3 → ℕ := ![0,1,0]
  have p (q x) : Pf q x=x 0^A q*x 1^B q := by fin_cases q <;> simp [Pf,sp,A,B]
  refine (HI.sum univ fun i _ => HI.sum univ fun j _ => (mom3 h (A q+A r+![0,0,2,0,0] i+![0,0,2,0,0] j) (B q+B r+![0,0,0,2,0] i+![0,0,0,2,0] j) (![0,1,0,0,2] i+![0,1,0,0,2] j)).mul (![a,b,c,c,c] i*![d,e,f,f,f] j)).cg (fun x => ?_) ?_
  --> x : Space
  --> ⊢ ∑ i, ∑ i_1, ![a, b, c, c, c] i * ![d, e, f, f, f] i_1 * (x.ofLp 0 ^ (A q + A r + ![0, 0, 2, 0, 0] i + ![0, 0, 2, 0, 0] i_1) * x.ofLp 1 ^ (B q + B r + ![0, 0, 0, 2, 0] i + ![0, 0, 0, 2, 0] i_1) * x.ofLp 2 ^ (![0, 1, 0, 0, 2] i + ![0, 1, 0, 0, 2] i_1) * G s 0 x) = …
  · simp only [Fin.sum_univ_five,Matrix.cons_val,p,n2]; ring
  --> ⊢ ∑ i, ∑ i_1, ![a, b, c, c, c] i * ![d, e, f, f, f] i_1 * (mo s (A q + A r + ![0, 0, 2, 0, 0] i + ![0, 0, 2, 0, 0] i_1) * mo s (B q + B r + ![0, 0, 0, 2, 0] i + ![0, 0, 0, 2, 0] i_1) * mo s (![0, 1, 0, 0, 2] i + ![0, 1, 0, 0, 2] i_1) * gn s) = … * …
  · simp only [Fin.sum_univ_five,Matrix.cons_val]
    fin_cases q <;> fin_cases r <;> simp [A,B,mo,sp] <;> ring
def Tm (q : Fin 3) (l : ℕ) (a z : ℝ) (x : Space) := Pf q x*(l*4*a^2*‖x-z • ev 2‖^2+(1-l-l*(6+4*sp q)*a))*G a (z • ev 2) x
lemma TmG {a b : ℝ} (ha : 0<a) (hb : 0<b) (q r) {l m} (hl : l<2) (hm : m<2) (y z) : HI (fun x => Tm q l a y x*Tm r m b z x)
    ((if q=r then 1 else 0)*(gn (a+b)/(2*(a+b))^sp q*pol (sp q) (l+m) (-(a*b/(a+b))) (-(a*b/(a+b))*(y-z)^2))) := by
  have h := add_pos ha hb
  --> h : 0 < a + b
  obtain ⟨w,hw⟩ : ∃ w, w=(a*y+b*z)/(a+b) := ⟨_,rfl⟩
  have M : mid a b (y • ev 2) (z • ev 2)=w • ev 2 := by rw [mid,hw]; /-> ⊢ (a + b)⁻¹ • (a • y • ev 2 + b • z • ev 2) = ((a * y + b * z) / (a + b)) • ev 2 -/ module
  refine (((quad h q r (l*4*a^2*(w-y)^2+(1-l-l*(6+4*sp q)*a)) (l*8*a^2*(w-y)) (l*4*a^2) (m*4*b^2*(w-z)^2+(1-m-m*(6+4*sp r)*b)) (m*8*b^2*(w-z)) (m*4*b^2)).sh2 (-(w • ev 2))).mul (exp (-(a*b/(a+b))*(y-z)^2))).cg (fun x => ?_) ?_
  --> x : Space  ⊢ (long)
  · have g : G (a+b) 0 (x+-(w • ev 2))=G (a+b) (w • ev 2) x := by simp [G,sub_eq_add_neg]
    have p (q) : Pf q (x+-(w • ev 2))=Pf q x := by fin_cases q <;> simp [Pf,sp]
    have n (y : ℝ) : ‖x-y • ev 2‖^2=‖x‖^2-2*y*x 2+y^2 := by simp [n2]; /-> ⊢ x.ofLp 0 ^ 2 + x.ofLp 1 ^ 2 + (x.ofLp 2 - y) ^ 2 = x.ofLp 0 ^ 2 + x.ofLp 1 ^ 2 + x.ofLp 2 ^ 2 - 2 * y * x.ofLp 2 + y ^ 2 -/ ring
    have k : ‖y • ev 2-z • ev 2‖^2=(y-z)^2 := by simp [n2]
    unfold Tm
    rw [mul_mul_mul_comm _ (G a _ x),GG h,M,g,p,p,k,← sub_eq_add_neg,n,n,n,show (x-w • ev 2) 2=x 2-w by simp]
    generalize exp _=E; /-> E : ℝ  ⊢ (long) -/ ring
  · by_cases e : q=r
    swap; /-> e : ¬q = r  ⊢ (long) -/ simp [e]
    --> e : q = r  ⊢ (long)
    subst e
    generalize gn (a+b)/_=K
    --> K : ℝ  ⊢ (long)
    unfold pol; generalize exp _=E
    --> E : ℝ  ⊢ (long)
    subst hw
    --> M : mid a b (y • ev 2) (z • ev 2) = ((a * y + b * z) / (a + b)) • ev 2  ⊢ (long)
    interval_cases l <;> interval_cases m <;> norm_num <;> field_simp <;> ring
lemma PoP (q) : Po (Pf q) := ((Po.c _).mul (.x q)).add (.c _)
lemma TmL {a : ℝ} (h : 0<a) (q l z) : MemLp (Tm q l a z) 2 := by
  refine ((PoP q).mul (((Po.c _).mul ?_).add (.c _))).l2 h _
  --> ⊢ Po fun x => ‖x - z • ev 2‖ ^ 2
  have t (k) := (Po.lin 1 ((z • ev 2) k) k).pow 2
  --> t : ∀ (k : Fin 3), Po fun x => (1 * (x.ofLp k - (z • ev 2).ofLp k)) ^ 2
  simpa only [n2,one_mul,PiLp.sub_apply] using ((t 0).add (t 1)).add (t 2)
lemma TmH {a : ℝ} (h : 0<a) (q z) : H1 (Tm q 0 a z) ∧ ∀ f, H1 f → TT f (Tm q 0 a z)= -ip f (Tm q 1 a z) := by
  let c := z • ev 2
  have e : Tm q 0 a z=fun x => Pf q x*G a c x := by ext x; /-> x : Space  ⊢ Tm q 0 a z x = Pf q x * G a c x -/ simp [Tm,c]
  have sg := (hG h c).s
  --> sg : ContDiff ℝ (↑⊤) (G a c)
  have dp (k x) : D (ev k) (Pf q) x=sp q*ev k q := by
    unfold Pf; /-> ⊢ D (ev k) (fun x => ↑(sp q) * x.ofLp q + (1 - ↑(sp q))) x = ↑(sp q) * (ev k).ofLp q -/ rw [Dadd (by fun_prop) (by fun_prop),Dcm (smc _),Dx,Dc,add_zero]
  let A (k x) := sp q*ev k q+-2*a*(x k-c k)*Pf q x
  have pA (k) : Po (A k) := (Po.c _).add ((Po.lin _ (c k) k).mul (PoP q))
  have d1 (k) : D (ev k) (Tm q 0 a z)=fun x => A k x*G a c x := by
    ext x; rw [e,Dmul (PoP q).s sg,dp,DG]; simp only [A]; /-> x : Space  ⊢ ↑(sp q) * (ev k).ofLp q * G a c x + Pf q x * (-2 * a * (x.ofLp k - c.ofLp k) * G a c x) = (↑(sp q) * (ev k).ofLp q + -2 * a * (x.ofLp k - c.ofLp k) * Pf q x) * G a c x -/ ring
  let B (k x) := -2*a*Pf q x+-2*a*(x k-c k)*(sp q*ev k q+A k x)
  have pB (k) : Po (B k) := ((Po.c _).mul (PoP q)).add ((Po.lin _ (c k) k).mul ((Po.c _).add (pA k)))
  have d2 (k) : D (ev k) (D (ev k) (Tm q 0 a z))=fun x => B k x*G a c x := by
    ext x; rw [d1,Dmul (pA k).s sg,DG]; simp only [A,B]
    --> x : Space
    --> ⊢ D (ev k) (fun x => ↑(sp q) * (ev k).ofLp q + -2 * a * (x.ofLp k - c.ofLp k) * Pf q x) x * G a c x + (↑(sp q) * (ev k).ofLp q + -2 * a * (x.ofLp k - c.ofLp k) * Pf q x) * (-2 * a * (x.ofLp k - c.ofLp k) * G a c x) = (-2 * a * Pf q x + -2 * a * (x.ofLp k - c.ofLp k) * (↑(sp q) * (ev k).ofLp q + (↑(sp q) * (ev k).ofLp q + -2 * a * (x.ofLp k - c.ofLp k) * Pf q x))) * G a c x
    rw [Dadd contDiff_const ((Po.lin _ (c k) k).mul (PoP q)).s,Dmul (Po.lin _ (c k) k).s (PoP q).s,dp,Dc,
      Dcomp (smc k) (((hasDerivAt_id' _).sub_const (c k)).const_mul (-2*a)),Dx,show ev k k=1 by simp]; /-> ⊢ (0 + (-2 * a * 1 * 1 * Pf q x + -2 * a * (x.ofLp k - c.ofLp k) * (↑(sp q) * (ev k).ofLp q))) * G a c x + … = … -/ ring
  have H : H1 (Tm q 0 a z) := ⟨e ▸ (PoP q).s.mul sg,TmL h _ _ _,fun k => d1 k ▸ (pA k).l2 h c⟩
  refine ⟨H,fun f hf => ?_⟩
  --> f : Space → ℝ;  hf : H1 f
  have t (k) : HI (fun x => f x*D (ev k) (D (ev k) (Tm q 0 a z)) x) (-ip (D (ev k) f) (D (ev k) (Tm q 0 a z))) := by
    have i : Integrable fun x => f x*D (ev k) (D (ev k) (Tm q 0 a z)) x := by rw [d2]; /-> ⊢ Integrable (fun x => f x * (fun x => B k x * G a c x) x) volume -/ exact (ipI hf.l ((pB k).l2 h c)).i
    exact ⟨i,ibp hf.s (H.s.d _) (ipI (hf.d k) (H.d k)).i i (ipI hf.l (H.d k)).i⟩
  have : ip f (Tm q 1 a z)=_ := ((HI.sum univ fun k _ => t k).cg (fun x => by
    --> x : Space  ⊢ ∑ i, f x * D (ev i) (D (ev i) (Tm q 0 a z)) x = f x * Tm q 1 a z x
    simp only [d2,B,A,Tm,n2,Fin.sum_univ_three]
    fin_cases q <;> simp [c,Pf,sp] <;> ring) rfl).e
  --> this : ip f (Tm q 1 a z) = ∑ i, -ip (D (ev i) f) (D (ev i) (Tm q 0 a z))
  simp [this,TT]
def At (n q u) (x : Space) := ∑ k∈range (cn u), co n (sp q) u k*Tm q (Numerics.lp u) (ex (sp q) u k) (ce n (sp q) u k) x
def Cb (n q) (c : ℕ → ℝ) (x : Space) := ∑ u∈range (4*nb (sp q)), c u*At n q u x
lemma bap (F : Facts) (q) {i} (h : i<nb (sp q)) : 0<ba (sp q) i := F.2.2.2.2.2.2.1 _ (sp2 q) i (by unfold nb at h; /-> h : i < if sp q = 0 then 52 else 13  ⊢ i < 52 -/ split_ifs at h <;> omega)
lemma exq (F : Facts) {q u k} (h : u∈range (4*nb (sp q))) (l : k∈range (cn u)) : 0<ex (sp q) u k := by
  simp only [mem_range,cn] at h l
  --> h : u < 4 * nb (sp q);  l : k < if u % 4 < 2 then 1 else 14
  have := bap F q (i:=u/4) (by omega)
  --> this : 0 < ba (sp q) (u / 4)
  have := (F.1 k (by split_ifs at l <;> omega)).2
  --> this : 0 < pa k
  unfold ex; /-> ⊢ 0 < if u % 4 < 2 then ba (sp q) (u / 4) else ba (sp q) (u / 4) + pa k -/ split_ifs <;> positivity
lemma AtL (F : Facts) (n) {q u} (h : u∈range (4*nb (sp q))) : MemLp (At n q u) 2 := memLp_finset_sum _ fun k l => (TmL (exq F h l) _ _ _).const_mul _
lemma CbL (F : Facts) (n q c) : MemLp (Cb n q c) 2 := memLp_finset_sum _ fun k l => (AtL F n l).const_mul _
lemma AtG (F : Facts) (n) {q r u v} (h : u∈range (4*nb (sp q))) (k : v∈range (4*nb (sp r))) : ip (At n q u) (At n r v)=if q=r then gr n (sp q) u v else 0 := by
  have l (u) : Numerics.lp u<2 := by unfold Numerics.lp; /-> ⊢ (if u % 4 = 1 then 1 else 0) < 2 -/ split_ifs <;> omega
  refine (HI.bil _ _ _ _ fun i a j b => TmG (exq F h a) (exq F k b) q r (l u) (l v) _ _).e.trans ?_
  --> ⊢ ∑ i ∈ range (cn u), ∑ j ∈ range (cn v), co n (sp q) u i * co n (sp r) v j * ((if q = r then 1 else 0) * (gn (ex (sp q) u i + ex (sp r) v j) / (2 * (ex (sp q) u i + ex (sp r) v j)) ^ sp q * pol (sp q) (Numerics.lp u + Numerics.lp v) (-(ex (sp q) u i * ex (sp r) v j / (ex (sp q) u i + ex (sp r) v j))) (-(ex (sp q) u i * ex (sp r) v j / (ex (sp q) u i + ex (sp r) v j)) * (ce n (sp q) u i - ce n (sp r) v j) ^ 2))) = …
  split_ifs with e
  --> e : q = r  ⊢ (long)
  · subst e; simp only [gr,mul_sum,one_mul,mul_assoc]; /-> k : v ∈ range (4 * nb (sp q))  ⊢ (long) -/ simp only [pre,mu,neg_div,neg_mul]
  --> e : ¬q = r
  --> ⊢ ∑ x ∈ range (cn u), ∑ x_1 ∈ range (cn v), co n (sp q) u x * co n (sp r) v x_1 * (0 * (gn (ex (sp q) u x + ex (sp r) v x_1) / (2 * (ex (sp q) u x + ex (sp r) v x_1)) ^ sp q * pol (sp q) (Numerics.lp u + Numerics.lp v) (-(ex (sp q) u x * ex (sp r) v x_1 / (ex (sp q) u x + ex (sp r) v x_1))) (-(ex (sp q) u x * ex (sp r) v x_1 / (ex (sp q) u x + ex (sp r) v x_1)) * (ce n (sp q) u x - ce n (sp r) v x_1) ^ 2))) = 0
  · simp
lemma ipCb (F : Facts) (n q c) {f : Space → ℝ} (h : MemLp f 2) : ip f (Cb n q c)=∑ u∈range (4*nb (sp q)), c u*ip f (At n q u) :=
  ((HI.sum _ fun u m => (ipI h (AtL F n m)).mul (c u)).cg (fun x => by simp only [Cb,mul_sum,mul_left_comm]) rfl).e
def GR (n p) (c d : ℕ → ℝ) := ∑ u∈range (4*nb p), c u*∑ v∈range (4*nb p), (if v≤u then (if v≤u then gr n p u v else 0) else (if u≤v then gr n p v u else 0))*d v
lemma CbG (F : Facts) (n q r c d) : ip (Cb n r d) (Cb n q c)=if q=r then GR n (sp q) c d else 0 := by
  rw [ipCb F _ _ _ (CbL F _ _ _)]
  --> ⊢ ∑ u ∈ range (4 * nb (sp q)), c u * ip (Cb n r d) (At n q u) = if q = r then GR n (sp q) c d else 0
  split_ifs with e
  --> e : q = r  ⊢ ∑ u ∈ range (4 * nb (sp q)), c u * ip (Cb n r d) (At n q u) = GR n (sp q) c d
  · subst e
    --> ⊢ ∑ u ∈ range (4 * nb (sp q)), c u * ip (Cb n q d) (At n q u) = GR n (sp q) c d
    refine sum_congr rfl fun u h => congrArg _ ?_
    --> u : ℕ;  h : u ∈ range (4 * nb (sp q))
    --> ⊢ ip (Cb n q d) (At n q u) = ∑ v ∈ range (4 * nb (sp q)), (if v ≤ u then if v ≤ u then gr n (sp q) u v else 0 else if u ≤ v then gr n (sp q) v u else 0) * d v
    rw [ipc,ipCb F _ _ _ (AtL F n h)]
    --> ⊢ ∑ u_1 ∈ range (4 * nb (sp q)), d u_1 * ip (At n q u) (At n q u_1) = …
    refine sum_congr rfl fun v k => ?_
    --> v : ℕ;  k : v ∈ range (4 * nb (sp q))  ⊢ d v * ip (At n q u) (At n q v) = …
    split_ifs
    --> h✝ : v ≤ u  ⊢ d v * ip (At n q u) (At n q v) = gr n (sp q) u v * d v
    · simp [AtG F n h k,mul_comm]
    --> h✝¹ : ¬v ≤ u;  h✝ : u ≤ v  ⊢ d v * ip (At n q u) (At n q v) = gr n (sp q) v u * d v
    · rw [ipc]; /-> ⊢ d v * ip (At n q v) (At n q u) = gr n (sp q) v u * d v -/ simp [AtG F n k h,mul_comm]
    --> h✝¹ : ¬v ≤ u;  h✝ : ¬u ≤ v  ⊢ d v * ip (At n q u) (At n q v) = 0 * d v
    · omega
  --> e : ¬q = r  ⊢ ∑ u ∈ range (4 * nb (sp q)), c u * ip (Cb n r d) (At n q u) = 0
  · refine sum_eq_zero fun u h => ?_
    --> u : ℕ;  h : u ∈ range (4 * nb (sp q))
    rw [ipc,ipCb F _ _ _ (AtL F n h),sum_eq_zero fun v k => by simp [AtG F n h k,e],mul_zero]
lemma sum4 (f : ℕ → ℝ) (n) : ∑ u∈range (4*n), f u=∑ i∈range n, (f (4*i)+f (4*i+1)+f (4*i+2)+f (4*i+3)) := by
  induction n with
  --> ⊢ ∑ u ∈ range (4 * 0), f u = ∑ i ∈ range 0, (f (4 * i) + f (4 * i + 1) + f (4 * i + 2) + f (4 * i + 3))
  | zero => rfl
  --> h : ∑ u ∈ range (4 * n), f u = ∑ i ∈ range n, (f (4 * i) + f (4 * i + 1) + f (4 * i + 2) + f (4 * i + 3))
  --> ⊢ ∑ u ∈ range (4 * (n + 1)), f u = ∑ i ∈ range (n + 1), …
  | succ n h => simp only [Nat.mul_succ,sum_range_succ,h]; /-> ⊢ ∑ i ∈ range n, … + f (4 * n) + f (4 * n + 1) + f (4 * n + 2) + f (4 * n + 3) = ∑ i ∈ range n, (f (4 * i) + f (4 * i + 1) + f (4 * i + 2) + f (4 * i + 3)) + (f (4 * n) + f (4 * n + 1) + f (4 * n + 2) + f (4 * n + 3)) -/ ring
lemma At0 (n q i) : At n q (4*i)=Tm q 0 (ba (sp q) i) (bc n (sp q) i) := by ext x; /-> x : Space  ⊢ At n q (4 * i) x = Tm q 0 (ba (sp q) i) (bc n (sp q) i) x -/ simp [At,cn,co,ex,ce,Numerics.lp]
lemma At1 (n q i) : At n q (4*i+1)=Tm q 1 (ba (sp q) i) (bc n (sp q) i) := by ext x; /-> x : Space  ⊢ At n q (4 * i + 1) x = Tm q 1 (ba (sp q) i) (bc n (sp q) i) x -/ simp [At,cn,co,ex,ce,Numerics.lp,Nat.mul_add_div]
def cen (n s : ℕ) : Space := (s*dd n) • ev 2
lemma At2 (F : Facts) (n q i s) (h : i<nb (sp q)) (hs : s<2) : (fun x => gs (9+s) ‖x-cen n s‖*At n q (4*i) x)=At n q (4*i+(2+s)) := by
  have a : (4*i+(2+s))%4=2+s := by omega
  have b : (4*i+(2+s))/4=i := by omega
  ext x; rw [At0]
  --> x : Space
  --> ⊢ gs (9 + s) ‖x - cen n s‖ * Tm q 0 (ba (sp q) i) (bc n (sp q) i) x = At n q (4 * i + (2 + s)) x
  simp only [At,cn,co,ex,ce,Numerics.lp,a,b,gs,gl,gc,gx,show ¬2+s<2 by omega,show ¬9+s<9 by omega,show ¬2+s=1 by omega,if_false,Nat.add_sub_cancel_left,sum_mul]
  --> ⊢ ∑ i_1 ∈ range 14, pc s (i_1 % 14) * rexp (-pa (i_1 % 14) * ‖x - cen n s‖ ^ 2) * … = ∑ x_1 ∈ range 14, pc s x_1 * rexp (-(ba (sp q) i * pa x_1 / (ba (sp q) i + pa x_1)) * (bc n (sp q) i - ↑s * dd n) ^ 2) * Tm q 0 (ba (sp q) i + pa x_1) ((ba (sp q) i * bc n (sp q) i + pa x_1 * (↑s * dd n)) / (ba (sp q) i + pa x_1)) x
  refine sum_congr rfl fun k m => ?_
  --> k : ℕ;  m : k ∈ range 14
  --> ⊢ pc s (k % 14) * rexp (-pa (k % 14) * ‖x - cen n s‖ ^ 2) * … = pc s k * rexp (-(ba (sp q) i * pa k / (ba (sp q) i + pa k)) * (bc n (sp q) i - ↑s * dd n) ^ 2) * Tm q 0 (ba (sp q) i + pa k) ((ba (sp q) i * bc n (sp q) i + pa k * (↑s * dd n)) / (ba (sp q) i + pa k)) x
  rw [mem_range] at m
  --> m : k < 14
  have g := GG (add_pos (bap F q h) (F.1 k m).2) (bc n (sp q) i • ev 2) (cen n s) x
  --> g : G (ba (sp q) i) (bc n (sp q) i • ev 2) x * G (pa k) (cen n s) x = rexp (-(ba (sp q) i * pa k / (ba (sp q) i + pa k)) * ‖bc n (sp q) i • ev 2 - cen n s‖ ^ 2) * G (ba (sp q) i + pa k) (mid (ba (sp q) i) (pa k) (bc n (sp q) i • ev 2) (cen n s)) x
  have M (a b y z : ℝ) : mid a b (y • ev 2) (z • ev 2)=((a*y+b*z)/(a+b)) • ev 2 := by rw [mid]; module
  have K (y z : ℝ) : ‖y • ev 2-z • ev 2‖^2=(y-z)^2 := by simp [n2]
  simp only [cen,M,K,G] at g
  --> g : rexp (-ba (sp q) i * ‖x - bc n (sp q) i • ev 2‖ ^ 2) * rexp (-pa k * ‖x - (↑s * dd n) • ev 2‖ ^ 2) = rexp (… * (bc n (sp q) i - ↑s * dd n) ^ 2) * rexp (-(ba (sp q) i + pa k) * ‖x - ((ba (sp q) i * bc n (sp q) i + pa k * (↑s * dd n)) / (ba (sp q) i + pa k)) • ev 2‖ ^ 2)
  simp only [Nat.mod_eq_of_lt m,Tm,G,cen,Nat.cast_zero]
  linear_combination pc s k*Pf q x*g
lemma trial (F n q j s) (hs : s<2) : ∃ w : HS, w.1=Cb n q (xw n (sp q) j s) ∧ ∀ f, MM F s (Numerics.on n s) (cen n s) f w=ip f.1 (Cb n q (xm n (sp q) j s)) := by
  let p (i : Fin (nb (sp q))) : HS := ⟨At n q (4*i),by rw [At0]; /-> i : Fin (nb (sp q))  ⊢ Tm q 0 (ba (sp q) ↑i) (bc n (sp q) ↑i) ∈ HS -/ exact (TmH (bap F q i.2) _ _).1⟩
  refine ⟨∑ i : Fin _, tx n (sp q) j (52*s+i) • p i,?_,fun f => ?_⟩
  --> ⊢ ↑(∑ i, tx n (sp q) j (52 * s + ↑i) • p i) = Cb n q (xw n (sp q) j s)
  · ext x; rw [Cb,sum4,sum_range]; /-> x : Space  ⊢ … x = ∑ i, (xw n (sp q) j s (4 * ↑i) * At n q (4 * ↑i) x + xw n (sp q) j s (4 * ↑i + 1) * At n q (4 * ↑i + 1) x + xw n (sp q) j s (4 * ↑i + 2) * At n q (4 * ↑i + 2) x + xw n (sp q) j s (4 * ↑i + 3) * At n q (4 * ↑i + 3) x) -/ simp [xw,p]
  --> f : ↥HS
  --> ⊢ ((MM F s (on n s) (cen n s)) f) (∑ i, tx n (sp q) j (52 * s + ↑i) • p i) = ip (↑f) (Cb n q (xm n (sp q) j s))
  rw [ipCb F _ _ _ (hs1 f).l,sum4,sum_range,map_sum]
  --> ⊢ ∑ x, ((MM F s (on n s) (cen n s)) f) (tx n (sp q) j (52 * s + ↑x) • p x) = ∑ i, (xm n (sp q) j s (4 * ↑i) * ip (↑f) (At n q (4 * ↑i)) + xm n (sp q) j s (4 * ↑i + 1) * ip (↑f) (At n q (4 * ↑i + 1)) + xm n (sp q) j s (4 * ↑i + 2) * ip (↑f) (At n q (4 * ↑i + 2)) + xm n (sp q) j s (4 * ↑i + 3) * ip (↑f) (At n q (4 * ↑i + 3)))
  refine sum_congr rfl fun i _ => ?_
  --> i : Fin (nb (sp q));  x✝ : i ∈ univ
  --> ⊢ ((MM F s (on n s) (cen n s)) f) (tx n (sp q) j (52 * s + ↑i) • p i) = … + …
  rw [map_smul,MMe,(MdI F _ _ _ (hs1 _) (hs1 _)).e]
  --> ⊢ tx n (sp q) j (52 * s + ↑i) • (ee s * TT ↑f ↑(p i) + kk s * ip ↑f ↑(p i) - ↑(on n s) * ip ↑f fun x => gs (9 + s) ‖x - cen n s‖ * ↑(p i) x) = …
  simp only [p]
  --> ⊢ tx n (sp q) j (52 * s + ↑i) • (ee s * TT (↑f) (At n q (4 * ↑i)) + kk s * ip (↑f) (At n q (4 * ↑i)) - ↑(on n s) * ip ↑f fun x => gs (9 + s) ‖x - cen n s‖ * At n q (4 * ↑i) x) = …
  rw [At2 F n q i s i.2 hs,At0,At1,(TmH (bap F q i.2) _ _).2 _ (hs1 f)]
  --> ⊢ tx n (sp q) j (52 * s + ↑i) • (ee s * -ip (↑f) (Tm q 1 (ba (sp q) ↑i) (bc n (sp q) ↑i)) + kk s * ip (↑f) (Tm q 0 (ba (sp q) ↑i) (bc n (sp q) ↑i)) - ↑(on n s) * ip (↑f) (At n q (4 * ↑i + (2 + s)))) = xm n (sp q) j s (4 * ↑i) * ip (↑f) (Tm q 0 (ba (sp q) ↑i) (bc n (sp q) ↑i)) + xm n (sp q) j s (4 * ↑i + 1) * ip (↑f) (Tm q 1 (ba (sp q) ↑i) (bc n (sp q) ↑i)) + … + …
  interval_cases s <;> simp [xm,Nat.mul_add_div] <;> ring
def fF (r : ℝ) := ∑ i∈range 21, fc i*exp (-ba 0 (24+i)*r^2)
lemma Cbf (F : Facts) (n x) : Cb n 2 xf x=fF ‖x-cen n 1‖ := by
  rw [Cb,sum4,show nb (sp 2)=24+21+7 from rfl,sum_range_add,sum_range_add,sum_eq_zero (s:=range 24),sum_eq_zero (s:=range 7),zero_add,add_zero]
  --> ⊢ ∑ x_1 ∈ range 21, (xf (4 * (24 + x_1)) * At n 2 (4 * (24 + x_1)) x + xf (4 * (24 + x_1) + 1) * At n 2 (4 * (24 + x_1) + 1) x + xf (4 * (24 + x_1) + 2) * At n 2 (4 * (24 + x_1) + 2) x + xf (4 * (24 + x_1) + 3) * At n 2 (4 * (24 + x_1) + 3) x) = fF ‖x - cen n 1‖
  · refine sum_congr rfl fun i h => ?_
    --> i : ℕ;  h : i ∈ range 21
    --> ⊢ xf (4 * (24 + i)) * At n 2 (4 * (24 + i)) x + xf (4 * (24 + i) + 1) * At n 2 (4 * (24 + i) + 1) x + xf (4 * (24 + i) + 2) * At n 2 (4 * (24 + i) + 2) x + xf (4 * (24 + i) + 3) * At n 2 (4 * (24 + i) + 3) x = fc i * rexp (-ba 0 (24 + i) * ‖x - cen n 1‖ ^ 2)
    rw [mem_range] at h
    --> h : i < 21
    have ⟨_,a,b⟩ := F.2.2.2.2.2.2.2.1 i h
    --> left✝ : 0 ≤ fc i;  a : bz 0 (24 + i) = 1;  b : bo 0 (24 + i) = 0
    simp [xf,show 24+i<45 by omega,At0,Tm,Pf,sp,G,bc,a,b,cen]
  --> ⊢ ∀ x_1 ∈ range 7, xf (4 * (24 + 21 + x_1)) * At n 2 (4 * (24 + 21 + x_1)) x + xf (4 * (24 + 21 + x_1) + 1) * At n 2 (4 * (24 + 21 + x_1) + 1) x + xf (4 * (24 + 21 + x_1) + 2) * At n 2 (4 * (24 + 21 + x_1) + 2) x + xf (4 * (24 + 21 + x_1) + 3) * At n 2 (4 * (24 + 21 + x_1) + 3) x = 0
  all_goals intro i h; rw [mem_range] at h; simp [xf] <;> omega
lemma negd {n} (E : Fin n → Fin n → ℝ) (h : ∑ i, ∑ j, |E i j+if i=j then 1.0001 else 0|≤0.00001) (c : Fin n → ℝ) : ∑ i, ∑ j, c i*c j*E i j≤-∑ i, c i^2 := by
  have p : 0≤∑ i, c i^2 := by positivity
  have s (i) := single_le_sum (f:=fun i => c i^2) (fun i _ => sq_nonneg _) (mem_univ i)
  --> s : ∀ (i : Fin n), c i ^ 2 ≤ ∑ x, c x ^ 2
  have : ∑ i, ∑ j, c i*c j*(E i j+if i=j then 1.0001 else 0)≤∑ i, ∑ j, (∑ i, c i^2)*|E i j+if i=j then 1.0001 else 0| := by
    refine sum_le_sum fun i _ => sum_le_sum fun j _ => (le_abs_self _).trans ?_
    --> i : Fin n;  x✝¹ : i ∈ univ;  j : Fin n;  x✝ : j ∈ univ
    --> ⊢ |c i * c j * (E i j + if i = j then 1.0001 else 0)| ≤ (∑ i, c i ^ 2) * |E i j + if i = j then 1.0001 else 0|
    rw [abs_mul]; gcongr
    --> ⊢ |c i * c j| ≤ ∑ i, c i ^ 2
    rw [abs_le]; /-> ⊢ -∑ i, c i ^ 2 ≤ c i * c j ∧ c i * c j ≤ ∑ i, c i ^ 2 -/ constructor <;> linarith [s i,s j,sq_nonneg (c i+c j),sq_nonneg (c i-c j)]
  simp only [← mul_sum,mul_add,sum_add_distrib,mul_ite,mul_zero,sum_ite_eq,mem_univ,if_true,← sum_mul,← sq] at this
  --> this : ∑ x, ∑ x_1, c x * c x_1 * E x x_1 + (∑ i, c i ^ 2) * 1.0001 ≤ (∑ i, c i ^ 2) * ∑ i, ∑ i_1, |E i i_1 + if i = i_1 then 1.0001 else 0|
  nlinarith
lemma secF (F : Facts) {n} (h : n<2122) (p) (k : p<2) : ∑ j∈range (nt n p), GR n p (xg n p j) (xg n p j)≤cb n p ∧
    ∑ i∈range (nt n p), ∑ j∈range (nt n p), |∑ s∈range 2, GR n p (xm n p i s) (xw n p j s)+xy n p i*xy n p j+if i=j then 1.0001 else 0|≤0.00001 := by
  have := F.2.2.2.2.2.2.2.2.1 n h p k
  --> this : sec n p ≤ 0
  simp only [Numerics.sec,max_le_iff,sub_nonpos] at this
  exact this
lemma twoC (F : Facts) {n} (h : n<2122) : ∃ (ι : Type) (_ : Fintype ι) (g : ι → Space → ℝ), (∀ i, Continuous (g i) ∧ MemLp (g i) 2) ∧ ∑ i, ip (g i) (g i)≤cst n ∧
    ∀ f, 0≤MM F 0 (Numerics.on n 0) (cen n 0) f f+MM F 1 (Numerics.on n 1) (cen n 1) f f+(Numerics.on n 1*ip f.1 (Cb n 2 xf))^2+∑ i, ip f.1 (g i)^2 := by
  refine ⟨Σ q, Fin (nt n (sp q)),inferInstance,fun i => Cb n i.1 (xg n (sp i.1) i.2),fun i => ⟨by unfold Cb At Tm Pf G; fun_prop,CbL F _ _ _⟩,?_,fun f => ?_⟩
  --> ⊢ ∑ i, ip ((fun i => Cb n i.fst (xg n (sp i.fst) ↑i.snd)) i) ((fun i => Cb n i.fst (xg n (sp i.fst) ↑i.snd)) i) ≤ cst n
  · simp only [CbG F,if_true,Fintype.sum_sigma]
    --> ⊢ ∑ x, ∑ x_1, GR n (sp x) (xg n (sp x) ↑x_1) (xg n (sp x) ↑x_1) ≤ cst n
    refine (sum_le_sum fun q _ => (sum_range _).symm.trans_le (secF F h _ (sp2 q)).1).trans ?_
    --> ⊢ ∑ i, cb n (sp i) ≤ cst n
    simp [Fin.sum_univ_three,sp,cst]; /-> ⊢ cb n 1 + cb n 1 + cb n 0 ≤ cb n 0 + 2 * cb n 1 -/ linarith
  --> f : ↥HS  ⊢ 0 ≤ … + ∑ i, ip (↑f) ((fun i => Cb n i.fst (xg n (sp i.fst) ↑i.snd)) i) ^ 2
  choose u u1 u2 using fun q j => trial F n q j 0 (by simp)
  --> u : Fin 3 → ℕ → ↥HS;  u1 : ∀ (q : Fin 3) (j : ℕ), ↑(u q j) = Cb n q (xw n (sp q) j 0)
  --> u2 : ∀ (q : Fin 3) (j : ℕ) (f : ↥HS), ((MM F 0 (on n 0) (cen n 0)) f) (u q j) = ip (↑f) (Cb n q (xm n (sp q) j 0))
  choose v v1 v2 using fun q j => trial F n q j 1 (by simp)
  --> v : Fin 3 → ℕ → ↥HS;  v1 : ∀ (q : Fin 3) (j : ℕ), ↑(v q j) = Cb n q (xw n (sp q) j 1)
  --> v2 : ∀ (q : Fin 3) (j : ℕ) (f : ↥HS), ((MM F 1 (on n 1) (cen n 1)) f) (v q j) = ip (↑f) (Cb n q (xm n (sp q) j 1))
  obtain ⟨A,a⟩ := MMi F n 0 (cen n 0) (by simp)
  --> A : Fin (on n 0 * (5 - 4 * 0)) → ↥HS →ₗ[ℝ] ℝ
  --> a : ∀ (f : ↥HS), (∀ (i : Fin (on n 0 * (5 - 4 * 0))), (A i) f = 0) → 0 ≤ ((MM F 0 (on n 0) (cen n 0)) f) f
  obtain ⟨B,b⟩ := MMi F n 1 (cen n 1) (by simp)
  --> B : Fin (on n 1 * (5 - 4 * 1)) → ↥HS →ₗ[ℝ] ℝ
  --> b : ∀ (f : ↥HS), (∀ (i : Fin (on n 1 * (5 - 4 * 1))), (B i) f = 0) → 0 ≤ ((MM F 1 (on n 1) (cen n 1)) f) f
  have sy (s o c f g) : MM F s o c f g=MM F s o c g f := by rw [MMe,MMe]; congr 1; ext x; simp only [Md,Fin.sum_univ_three]; /-> x : Space  ⊢ ee s * (D (ev 0) (↑f) x * D (ev 0) (↑g) x + D (ev 1) (↑f) x * D (ev 1) (↑g) x + D (ev 2) (↑f) x * D (ev 2) (↑g) x) + (kk s - ↑o * gs (9 + s) ‖x - c‖) * ↑f x * ↑g x = ee s * (D (ev 0) (↑g) x * D (ev 0) (↑f) x + D (ev 1) (↑g) x * D (ev 1) (↑f) x + D (ev 2) (↑g) x * D (ev 2) (↑f) x) + (kk s - ↑o * gs (9 + s) ‖x - c‖) * ↑g x * ↑f x -/ ring
  let q (x y : (HS×HS)×ℝ) := MM F 0 (Numerics.on n 0) (cen n 0) x.1.1 y.1.1+MM F 1 (Numerics.on n 1) (cen n 1) x.1.2 y.1.2+x.2*y.2
  have qs (x y) : q x y=q y x := by simp only [q]; /-> ⊢ ((MM F 0 (on n 0) (cen n 0)) x.1.1) y.1.1 + ((MM F 1 (on n 1) (cen n 1)) x.1.2) y.1.2 + x.2 * y.2 = ((MM F 0 (on n 0) (cen n 0)) y.1.1) x.1.1 + ((MM F 1 (on n 1) (cen n 1)) y.1.2) x.1.2 + y.2 * x.2 -/ rw [sy 0,sy 1,mul_comm]
  obtain ⟨Q,hQ⟩ : ∃ Q : ((HS×HS)×ℝ) →ₗ[ℝ] ((HS×HS)×ℝ) →ₗ[ℝ] ℝ, ∀ x y, Q x y=q x y := ⟨mkB q qs (by intros; simp [q]; ring),fun _ _ => rfl⟩
  have := goer Q (by simpa only [hQ] using qs) ((LinearMap.pi A).prodMap (LinearMap.pi B) ∘ₗ LinearMap.fst ℝ _ ℝ)
    (fun x z => by rw [hQ]; /-> x : (↥HS × ↥HS) × ℝ;  z : ((LinearMap.pi A).prodMap (LinearMap.pi B) ∘ₗ LinearMap.fst ℝ (↥HS × ↥HS) ℝ) x = 0  ⊢ 0 ≤ q x x -/ exact add_nonneg (add_nonneg (a _ (congrFun (congrArg Prod.fst z))) (b _ (congrFun (congrArg Prod.snd z)))) (mul_self_nonneg _))
    (fun i : Σ q, Fin (nt n (sp q)) => ((u i.1 i.2,v i.1 i.2),xy n (sp i.1) i.2)) (by simp [Fin.sum_univ_three,sp,nt]; ring) (fun c => ?_) ((f,f),Numerics.on n 1*ip f.1 (Cb n 2 xf))
  --> this : 0 ≤ (Q ((f, f), ↑(on n 1) * ip (↑f) (Cb n 2 xf))) ((f, f), ↑(on n 1) * ip (↑f) (Cb n 2 xf)) + ∑ i, (Q ((f, f), ↑(on n 1) * ip (↑f) (Cb n 2 xf))) ((u i.fst ↑i.snd, v i.fst ↑i.snd), xy n (sp i.fst) ↑i.snd) ^ 2
  · simp only [hQ,q,u2,v2,← sq] at this
    --> this : 0 ≤ ((MM F 0 (on n 0) (cen n 0)) f) f + ((MM F 1 (on n 1) (cen n 1)) f) f + (↑(on n 1) * ip (↑f) (Cb n 2 xf)) ^ 2 + ∑ x, (ip (↑f) (Cb n x.fst (xm n (sp x.fst) (↑x.snd) 0)) + ip (↑f) (Cb n x.fst (xm n (sp x.fst) (↑x.snd) 1)) + ↑(on n 1) * ip (↑f) (Cb n 2 xf) * xy n (sp x.fst) ↑x.snd) ^ 2
    refine this.trans_eq (congrArg _ (sum_congr rfl fun ⟨r,j⟩ _ => congrArg (·^2) ?_))
    --> x✝¹ : (q : Fin 3) × Fin (nt n (sp q));  r : Fin 3;  j : Fin (nt n (sp r));  x✝ : ⟨r, j⟩ ∈ univ
    --> ⊢ ip (↑f) (Cb n ⟨r, j⟩.fst (xm n (sp ⟨r, j⟩.fst) (↑⟨r, j⟩.snd) 0)) + ip (↑f) (Cb n ⟨r, j⟩.fst (xm n (sp ⟨r, j⟩.fst) (↑⟨r, j⟩.snd) 1)) + ↑(on n 1) * ip (↑f) (Cb n 2 xf) * xy n (sp ⟨r, j⟩.fst) ↑⟨r, j⟩.snd = ip (↑f) (… ⟨r, j⟩)
    have e : xy n (sp r) j*ip f.1 (Cb n 2 xf)=xy n (sp r) j*ip f.1 (Cb n r xf) := by
      generalize j.1=k
      --> k : ℕ  ⊢ xy n (sp r) k * ip (↑f) (Cb n 2 xf) = xy n (sp r) k * ip (↑f) (Cb n r xf)
      by_cases e : r=2 <;> simp [xy,sp,e]
    have : ip f.1 (Cb n r (xg n (sp r) j))=ip f.1 (Cb n r (xm n (sp r) j 0))+ip f.1 (Cb n r (xm n (sp r) j 1))+xy n (sp r) j*Numerics.on n 1*ip f.1 (Cb n r xf) := by
      simp only [ipCb F _ _ _ (hs1 f).l,xg,add_mul,sum_add_distrib,mul_sum,mul_assoc]
    dsimp only; /-> ⊢ ip (↑f) (Cb n r (xm n (sp r) (↑j) 0)) + ip (↑f) (Cb n r (xm n (sp r) (↑j) 1)) + ↑(on n 1) * ip (↑f) (Cb n 2 xf) * xy n (sp r) ↑j = ip (↑f) (Cb n r (xg n (sp r) ↑j)) -/ linear_combination (Numerics.on n 1:ℝ)*e-this
  --> c : (q : Fin 3) × Fin (nt n (sp q)) → ℝ
  --> ⊢ ∑ i, ∑ j, c i * c j * (Q ((u j.fst ↑j.snd, v j.fst ↑j.snd), xy n (sp j.fst) ↑j.snd)) ((u i.fst ↑i.snd, v i.fst ↑i.snd), xy n (sp i.fst) ↑i.snd) ≤ -∑ i, c i ^ 2
  · rw [Fintype.sum_sigma,Fintype.sum_sigma,← sum_neg_distrib]
    --> ⊢ ∑ x, ∑ y, ∑ j, c ⟨x, y⟩ * c j * … ((u ⟨x, y⟩.fst ↑⟨x, y⟩.snd, v ⟨x, y⟩.fst ↑⟨x, y⟩.snd), xy n (sp ⟨x, y⟩.fst) ↑⟨x, y⟩.snd) ≤ ∑ x, -∑ y, c ⟨x, y⟩ ^ 2
    refine sum_le_sum fun r _ => ?_
    --> r : Fin 3;  x✝ : r ∈ univ
    --> ⊢ ∑ y, ∑ j, c ⟨r, y⟩ * c j * … ((u ⟨r, y⟩.fst ↑⟨r, y⟩.snd, v ⟨r, y⟩.fst ↑⟨r, y⟩.snd), xy n (sp ⟨r, y⟩.fst) ↑⟨r, y⟩.snd) ≤ -∑ y, c ⟨r, y⟩ ^ 2
    have := (secF F h _ (sp2 r)).2
    --> this : ∑ i ∈ range (nt n (sp r)), ∑ j ∈ range (nt n (sp r)), |∑ s ∈ range 2, GR n (sp r) (xm n (sp r) i s) (xw n (sp r) j s) + xy n (sp r) i * xy n (sp r) j + if i = j then 1.0001 else 0| ≤ 1e-5
    simp only [sum_range,Fin.val_inj,Fin.sum_univ_two] at this
    --> this : ∑ x, ∑ x_1, |GR n (sp r) (xm n (sp r) ↑x ↑0) (xw n (sp r) ↑x_1 ↑0) + GR n (sp r) (xm n (sp r) ↑x ↑1) (xw n (sp r) ↑x_1 ↑1) + xy n (sp r) ↑x * xy n (sp r) ↑x_1 + if x = x_1 then 1.0001 else 0| ≤ 1e-5
    refine le_trans (sum_congr rfl fun i _ => ?_).le (negd _ this fun j => c ⟨r,j⟩)
    --> i : Fin (nt n (sp r));  x✝ : i ∈ univ
    --> ⊢ ∑ j, c ⟨r, i⟩ * c j * … ((u ⟨r, i⟩.fst ↑⟨r, i⟩.snd, v ⟨r, i⟩.fst ↑⟨r, i⟩.snd), xy n (sp ⟨r, i⟩.fst) ↑⟨r, i⟩.snd) = ∑ j, c ⟨r, i⟩ * c ⟨r, j⟩ * (GR n (sp r) (xm n (sp r) ↑i ↑0) (xw n (sp r) ↑j ↑0) + GR n (sp r) (xm n (sp r) ↑i ↑1) (xw n (sp r) ↑j ↑1) + xy n (sp r) ↑i * xy n (sp r) ↑j)
    rw [Fintype.sum_sigma,Fintype.sum_eq_single r]
    --> ⊢ ∑ y, c ⟨r, i⟩ * c ⟨r, y⟩ * (Q ((u ⟨r, y⟩.fst ↑⟨r, y⟩.snd, v ⟨r, y⟩.fst ↑⟨r, y⟩.snd), xy n (sp ⟨r, y⟩.fst) ↑⟨r, y⟩.snd)) … = …
    · simp [hQ,q,u2,v2,u1,v1,CbG F,mul_comm]
    --> ⊢ ∀ (x : Fin 3), x ≠ r → ∑ y, c ⟨r, i⟩ * c ⟨x, y⟩ * (Q ((u ⟨x, y⟩.fst ↑⟨x, y⟩.snd, v ⟨x, y⟩.fst ↑⟨x, y⟩.snd), xy n (sp ⟨x, y⟩.fst) ↑⟨x, y⟩.snd)) … = 0
    · intro t ht
      --> t : Fin 3;  ht : t ≠ r
      --> ⊢ ∑ y, c ⟨r, i⟩ * c ⟨t, y⟩ * (Q ((u ⟨t, y⟩.fst ↑⟨t, y⟩.snd, v ⟨t, y⟩.fst ↑⟨t, y⟩.snd), xy n (sp ⟨t, y⟩.fst) ↑⟨t, y⟩.snd)) … = 0
      have (a b : ℕ) : xy n (sp t) a*xy n (sp r) b=0 := by
        by_cases e : r=2
        --> e : r = 2
        · simp [xy,sp,e ▸ ht]
        --> e : ¬r = 2
        · simp [xy,sp,e]
      simp [hQ,q,u2,v2,u1,v1,CbG F,ht.symm,this]

end
section

def LB (e : ℝ) (V F : Space → ℝ) (c : ℝ) := Continuous V ∧ ∃ (ι : Type) (_ : Fintype ι) (g : ι → Space → ℝ) (ρ : Space → ℝ) (m : ℝ),
  (∀ i, Continuous (g i)) ∧ (∀ x, 0≤ρ x) ∧ HI ρ m ∧ m≤c ∧ (∀ x, ∑ i, g i x^2≤F x+ρ x) ∧
  ∀ f, Te f → 0≤e*TT f f+(∫ x, V x*f x^2)+∑ i, ip f (g i)^2
lemma TTi {f : Space → ℝ} (h : Te f) : HI (fun x => ∑ k, D (ev k) f x^2) (TT f f) :=
  HI.sum _ fun k _ => (ipI (h.d _).l2 (h.d _).l2).cg (fun _ => (sq _).symm) rfl
lemma TTp (f : Space → ℝ) : 0≤TT f f := sum_nonneg fun _ _ => integral_nonneg fun _ => mul_self_nonneg _
lemma LB.pos {e V F c} (h : LB e V F c) : 0≤c := by
  obtain ⟨_,_,_,_,ρ,m,_,p,i,l,_⟩ := h
  --> left✝¹ : Continuous V;  w✝² : Type;  w✝¹ : Fintype w✝²;  w✝ : w✝² → Space → ℝ;  ρ : Space → ℝ;  m : ℝ
  --> left✝ : ∀ (i : w✝²), Continuous (w✝ i);  p : ∀ (x : Space), 0 ≤ ρ x;  i : HI ρ m;  l : m ≤ c
  --> right✝ : (∀ (x : Space), ∑ i, w✝ i x ^ 2 ≤ F x + ρ x) ∧ ∀ (f : Space → ℝ), Te f → 0 ≤ (e * TT f f + ∫ (x : Space), V x * f x ^ 2) + ∑ i, ip f (w✝ i) ^ 2
  exact (i.nn p).trans l
lemma LB.mono {e V F c e' V' F' c'} (h : LB e V F c) (cV : Continuous V') (he : e≤e') (hV : ∀ x, V x≤V' x) (hF : ∀ x, F x≤F' x) (hc : c≤c') : LB e' V' F' c' := by
  obtain ⟨v,ι,_,g,ρ,m,a,p,i,l,b,t⟩ := h
  --> v : Continuous V;  ι : Type;  w✝ : Fintype ι;  g : ι → Space → ℝ;  ρ : Space → ℝ;  m : ℝ
  --> a : ∀ (i : ι), Continuous (g i);  p : ∀ (x : Space), 0 ≤ ρ x;  i : HI ρ m;  l : m ≤ c
  --> b : ∀ (x : Space), ∑ i, g i x ^ 2 ≤ F x + ρ x
  --> t : ∀ (f : Space → ℝ), Te f → 0 ≤ (e * TT f f + ∫ (x : Space), V x * f x ^ 2) + ∑ i, ip f (g i) ^ 2
  refine ⟨cV,ι,_,g,ρ,m,a,p,i,l.trans hc,fun x => (b x).trans (by linarith [hF x]),fun f h => ?_⟩
  --> f : Space → ℝ;  h : Te f  ⊢ 0 ≤ (e' * TT f f + ∫ (x : Space), V' x * f x ^ 2) + ∑ i, ip f (g i) ^ 2
  linarith [t f h,mul_le_mul_of_nonneg_right he (TTp f),(h.i2 v).le (h.i2 cV) fun x => mul_le_mul_of_nonneg_right (hV x) (sq_nonneg _)]
lemma LB.ims {e V W F c d} (h : LB e V F c) (k : LB e W F d) (v P : Space) :
    LB e (fun x => cos (inner ℝ v (x-P))^2*V x+sin (inner ℝ v (x-P))^2*W x+e*‖v‖^2) F (c+d) := by
  obtain ⟨cV,ι,_,g,ρ,m,a,p,i,l,b,t⟩ := h
  --> cV : Continuous V;  ι : Type;  w✝ : Fintype ι;  g : ι → Space → ℝ;  ρ : Space → ℝ;  m : ℝ
  --> a : ∀ (i : ι), Continuous (g i);  p : ∀ (x : Space), 0 ≤ ρ x;  i : HI ρ m;  l : m ≤ c
  --> b : ∀ (x : Space), ∑ i, g i x ^ 2 ≤ F x + ρ x
  --> t : ∀ (f : Space → ℝ), Te f → 0 ≤ (e * TT f f + ∫ (x : Space), V x * f x ^ 2) + ∑ i, ip f (g i) ^ 2
  obtain ⟨cW,κ,_,g',ρ',m',a',p',i',l',b',t'⟩ := k
  --> cW : Continuous W;  κ : Type;  w✝ : Fintype κ;  g' : κ → Space → ℝ;  ρ' : Space → ℝ;  m' : ℝ
  --> a' : ∀ (i : κ), Continuous (g' i);  p' : ∀ (x : Space), 0 ≤ ρ' x;  i' : HI ρ' m';  l' : m' ≤ d
  --> b' : ∀ (x : Space), ∑ i, g' i x ^ 2 ≤ F x + ρ' x
  --> t' : ∀ (f : Space → ℝ), Te f → 0 ≤ (e * TT f f + ∫ (x : Space), W x * f x ^ 2) + ∑ i, ip f (g' i) ^ 2
  obtain ⟨θ,hθ⟩ : ∃ θ : Space → ℝ, ∀ x, inner ℝ v (x-P)=θ x := ⟨_,fun _ => rfl⟩
  have s : Sm θ := funext hθ ▸ contDiff_const.inner ℝ (contDiff_id.sub contDiff_const)
  have dθ (k x) : D (ev k) θ x=v k := by
    rw [← funext hθ,D,fderiv_inner_apply ℝ (by fun_prop) (by fun_prop)]; /-> ⊢ inner ℝ v ((fderiv ℝ (fun x => x - P) x) (ev k)) + inner ℝ ((fderiv ℝ (fun x => v) x) (ev k)) (x - P) = v.ofLp k -/ simp [fderiv_sub_const,PiLp.inner_apply]
  have cθ := s.continuous
  --> cθ : Continuous θ
  simp only [hθ]
  --> ⊢ LB e (fun x => cos (θ x) ^ 2 * V x + sin (θ x) ^ 2 * W x + e * ‖v‖ ^ 2) F (c + d)
  have cc : Continuous fun x => cos (θ x)^2*V x+sin (θ x)^2*W x+e*‖v‖^2 := by fun_prop
  refine ⟨cc,ι⊕κ,inferInstance,Sum.elim (fun i x => cos (θ x)*g i x) (fun i x => sin (θ x)*g' i x),_,_,by rintro (j|j) <;> dsimp <;> fun_prop,fun x => add_nonneg (p x) (p' x),i.add i',by linarith,fun x => ?_,fun f h => ?_⟩
  --> x : Space
  --> ⊢ ∑ i, Sum.elim (fun i x => cos (θ x) * g i x) (fun i x => sin (θ x) * g' i x) i x ^ 2 ≤ F x + (ρ x + ρ' x)
  · simp only [Fintype.sum_sum_type,Sum.elim_inl,Sum.elim_inr,mul_pow,← mul_sum]
    --> ⊢ cos (θ x) ^ 2 * ∑ i, g i x ^ 2 + sin (θ x) ^ 2 * ∑ i, g' i x ^ 2 ≤ F x + (ρ x + ρ' x)
    linear_combination cos (θ x)^2*(b x+p' x)+sin (θ x)^2*(b' x+p x)+(F x+ρ x+ρ' x)*sin_sq_add_cos_sq (θ x)
  --> f : Space → ℝ;  h : Te f
  --> ⊢ 0 ≤ (e * TT f f + ∫ (x : Space), … x * f x ^ 2) + ∑ i, ip f (Sum.elim (fun i x => cos (θ x) * g i x) (fun i x => sin (θ x) * g' i x) i) ^ 2
  have u := h.mul s.cos
  --> u : Te fun x => cos (θ x) * f x
  have w := h.mul s.sin
  --> w : Te fun x => sin (θ x) * f x
  have := ((((TTi u).mul e).add (u.i2 cV)).add (((TTi w).mul e).add (w.i2 cW))).le (((TTi h).mul e).add (h.i2 cc)) fun x => by
    --> x : Space
    --> ⊢ e * ∑ k, D (ev k) (fun x => cos (θ x) * f x) x ^ 2 + V x * (cos (θ x) * f x) ^ 2 + (e * ∑ k, D (ev k) (fun x => sin (θ x) * f x) x ^ 2 + W x * (sin (θ x) * f x) ^ 2) ≤ e * ∑ k, D (ev k) f x ^ 2 + (… + e * ‖v‖ ^ 2) * f x ^ 2
    simp only [Dmul s.cos h.s,Dmul s.sin h.s,Dcomp s (hasDerivAt_cos _),Dcomp s (hasDerivAt_sin _),dθ,n2,Fin.sum_univ_three]
    linear_combination e*(D (ev 0) f x^2+D (ev 1) f x^2+D (ev 2) f x^2+(v 0^2+v 1^2+v 2^2)*f x^2)*sin_sq_add_cos_sq (θ x)
  --> this : ((e * TT (fun x => cos (θ x) * f x) fun x => cos (θ x) * f x) + ∫ (x : Space), V x * (cos (θ x) * f x) ^ 2) + ((e * TT (fun x => sin (θ x) * f x) fun x => sin (θ x) * f x) + ∫ (x : Space), W x * (sin (θ x) * f x) ^ 2) ≤ e * TT f f + ∫ (x : Space), (cos (θ x) ^ 2 * V x + sin (θ x) ^ 2 * W x + e * ‖v‖ ^ 2) * f x ^ 2
  have z (a g : Space → ℝ) : ip f (fun x => a x*g x)=ip (fun x => a x*f x) g := by unfold ip; congr 1; ext; /-> ⊢ f x✝ * (fun x => a x * g x) x✝ = (fun x => a x * f x) x✝ * g x✝ -/ ring
  simp only [Fintype.sum_sum_type,Sum.elim_inl,Sum.elim_inr,z]
  --> ⊢ 0 ≤ (e * TT f f + ∫ (x : Space), (… + e * ‖v‖ ^ 2) * f x ^ 2) + (∑ x, ip (fun x => cos (θ x) * f x) (g x) ^ 2 + ∑ x, ip (fun x => sin (θ x) * f x) (g' x) ^ 2)
  linarith [t _ u,t' _ w]
lemma LB.sim {e V F c} (h : LB e V F c) {t : ℝ} (ht : 0<t) (R : Space ≃ₗᵢ[ℝ] Space) (P : Space) :
    LB (e/t) (fun x => t*V (t • R (x-P))) (fun x => t^4*F (t • R (x-P))) (t*c) := by
  obtain ⟨cV,ι,_,g,ρ,m,a,p,i,l,b,q⟩ := h
  --> cV : Continuous V;  ι : Type;  w✝ : Fintype ι;  g : ι → Space → ℝ;  ρ : Space → ℝ;  m : ℝ
  --> a : ∀ (i : ι), Continuous (g i);  p : ∀ (x : Space), 0 ≤ ρ x;  i : HI ρ m;  l : m ≤ c
  --> b : ∀ (x : Space), ∑ i, g i x ^ 2 ≤ F x + ρ x
  --> q : ∀ (f : Space → ℝ), Te f → 0 ≤ (e * TT f f + ∫ (x : Space), V x * f x ^ 2) + ∑ i, ip f (g i) ^ 2
  have I (f : Space → ℝ) : ∫ x, f (t • R (x-P))=(t^3)⁻¹*∫ x, f x := by
    rw [integral_sub_right_eq_self (fun x => f (t • R x)),R.measurePreserving.integral_comp R.toHomeomorph.measurableEmbedding (fun x => f (t • x)),Measure.integral_comp_smul]
    --> ⊢ |(t ^ Module.finrank ℝ Space)⁻¹| • ∫ (x : Space), f x ∂volume = (t ^ 3)⁻¹ * ∫ (x : Space), f x
    simp [abs_of_pos ht]
  refine ⟨by fun_prop,ι,inferInstance,fun i x => t^2*g i (t • R (x-P)),fun x => t^4*ρ (t • R (x-P)),t*m,fun i => by fun_prop,fun x => mul_nonneg (by positivity) (p _),⟨?_,?_⟩,by gcongr,fun x => ?_,fun f h => ?_⟩
  --> ⊢ Integrable (fun x => t ^ 4 * ρ (t • R (x - P))) volume
  · exact ((R.measurePreserving.integrable_comp_of_integrable (i.i.comp_smul ht.ne')).comp_sub_right P).const_mul _
  --> ⊢ ∫ (x : Space), t ^ 4 * ρ (t • R (x - P)) = t * m
  · rw [integral_const_mul,I,i.e]; /-> ⊢ t ^ 4 * ((t ^ 3)⁻¹ * m) = t * m -/ field_simp
  --> x : Space
  --> ⊢ ∑ i, (fun i x => t ^ 2 * g i (t • R (x - P))) i x ^ 2 ≤ … x + (fun x => t ^ 4 * ρ (t • R (x - P))) x
  · simp only [mul_pow,← mul_sum]; /-> ⊢ (t ^ 2) ^ 2 * ∑ i, g i (t • R (x - P)) ^ 2 ≤ t ^ 4 * F (t • R (x - P)) + t ^ 4 * ρ (t • R (x - P)) -/ linear_combination t^4*b (t • R (x-P))
  --> f : Space → ℝ;  h : Te f
  --> ⊢ 0 ≤ (e / t * TT f f + ∫ (x : Space), (fun x => t * V (t • R (x - P))) x * f x ^ 2) + ∑ i, ip f ((fun i x => t ^ 2 * g i (t • R (x - P))) i) ^ 2
  let u (y : Space) := f (t⁻¹ • R.symm y+P)
  have hu : Te u := ⟨h.s.comp ((R.symm.contDiff.const_smul _).add contDiff_const),h.k.comp_homeomorph ((R.symm.toHomeomorph.trans (Homeomorph.smulOfNeZero t⁻¹ (by positivity))).trans (Homeomorph.addRight P))⟩
  have E (x : Space) : t⁻¹ • R.symm (t • R (x-P))+P=x := by simp [smul_smul,ht.ne']
  have J (f : Space → ℝ) : ∫ x, f x=t^3*∫ x, f (t • R (x-P)) := by rw [I]; /-> ⊢ ∫ (x : Space), f x = t ^ 3 * ((t ^ 3)⁻¹ * ∫ (x : Space), f x) -/ field_simp
  have du (v y) : D v u y=t⁻¹*fderiv ℝ f (t⁻¹ • R.symm y+P) (R.symm v) := by
    have : HasFDerivAt u _ y := (h.s.df _).hasFDerivAt.comp y ((R.symm.toContinuousLinearEquiv.hasFDerivAt.const_smul t⁻¹).add_const P)
    --> this : HasFDerivAt u (fderiv ℝ f (t⁻¹ • R.symm y + P) ∘SL (t⁻¹ • ↑↑R.symm)) y
    simp [D,this.fderiv]
  have A : TT u u=t*TT f f := by
    rw [← (TTi hu).e,J,(((TTi h).mul (t⁻¹^2)).cg (fun x => ?_) rfl).e]; /-> ⊢ t ^ 3 * (t⁻¹ ^ 2 * TT f f) = t * TT f f -/ field_simp
    --> x : Space  ⊢ t⁻¹ ^ 2 * ∑ k, D (ev k) f x ^ 2 = ∑ k, D (ev k) u (t • R (x - P)) ^ 2
    simp only [du,E,mul_pow,← mul_sum]; congr 1
    --> ⊢ ∑ k, D (ev k) f x ^ 2 = ∑ i, (fderiv ℝ f x) (R.symm (ev i)) ^ 2
    have a := (EuclideanSpace.basisFun (Fin 3) ℝ).norm_dual (fderiv ℝ f x)
    --> a : ‖fderiv ℝ f x‖ ^ 2 = ∑ i, (fderiv ℝ f x) ((EuclideanSpace.basisFun (Fin 3) ℝ) i) ^ 2
    have b := ((EuclideanSpace.basisFun (Fin 3) ℝ).map R.symm).norm_dual (fderiv ℝ f x)
    --> b : ‖fderiv ℝ f x‖ ^ 2 = ∑ i, (fderiv ℝ f x) (((EuclideanSpace.basisFun (Fin 3) ℝ).map R.symm) i) ^ 2
    simpa [D,ev] using a.symm.trans b
  have B : ∫ x, V x*u x^2=t^2*∫ x, t*V (t • R (x-P))*f x^2 := by
    rw [J]; simp only [u,E,mul_assoc,integral_const_mul]; /-> ⊢ t ^ 3 * ∫ (x : Space), V (t • R (x - P)) * f x ^ 2 = t ^ 2 * (t * ∫ (a : Space), V (t • R (a - P)) * f a ^ 2) -/ ring
  have C (i) : ip u (g i)=t*ip f fun x => t^2*g i (t • R (x-P)) := by
    unfold ip; rw [J]; simp only [u,E,mul_left_comm _ (t^2),integral_const_mul]; /-> ⊢ t ^ 3 * ∫ (x : Space), f x * g i (t • R (x - P)) = t ^ 2 * (t * ∫ (a : Space), f a * g i (t • R (a - P))) -/ ring
  have := q u hu
  --> this : 0 ≤ (e * TT u u + ∫ (x : Space), V x * u x ^ 2) + ∑ i, ip u (g i) ^ 2
  simp only [A,B,C,mul_pow,← mul_sum] at this
  --> this : 0 ≤ (e * (t * TT f f) + t ^ 2 * ∫ (x : Space), t * V (t • R (x - P)) * f x ^ 2) + t ^ 2 * ∑ i, (ip f fun x => t ^ 2 * g i (t • R (x - P))) ^ 2
  refine nonneg_of_mul_nonneg_right (this.trans_eq ?_) (pow_pos ht 2)
  --> ⊢ (e * (t * TT f f) + t ^ 2 * ∫ (x : Space), t * V (t • R (x - P)) * f x ^ 2) + t ^ 2 * ∑ i, (ip f fun x => t ^ 2 * g i (t • R (x - P))) ^ 2 = t ^ 2 * (… + …)
  rw [mul_add,mul_add]; congr 2; /-> ⊢ e * (t * TT f f) = t ^ 2 * (e / t * TT f f) -/ field_simp
lemma LBn (F : Facts) {n} (h : n<2122) : LB (ee 0+ee 1) (fun x => kk 0+kk 1-Numerics.on n 0*gs 9 ‖x‖-Numerics.on n 1*gs 10 ‖x-cen n 1‖) (fun x => (Numerics.on n 1*fF ‖x-cen n 1‖)^2) (cst n) := by
  obtain ⟨ι,_,g,a,b,c⟩ := twoC F h
  --> ι : Type;  w✝ : Fintype ι;  g : ι → Space → ℝ;  a : ∀ (i : ι), Continuous (g i) ∧ MemLp (g i) 2 volume
  --> b : ∑ i, ip (g i) (g i) ≤ cst n
  --> c : ∀ (f : ↥HS), 0 ≤ ((MM F 0 (on n 0) (cen n 0)) f) f + ((MM F 1 (on n 1) (cen n 1)) f) f + (↑(on n 1) * ip (↑f) (Cb n 2 xf)) ^ 2 + ∑ i, ip (↑f) (g i) ^ 2
  have cV : Continuous fun x : Space => kk 0+kk 1-Numerics.on n 0*gs 9 ‖x‖-Numerics.on n 1*gs 10 ‖x-cen n 1‖ := by fun_prop
  refine ⟨cV,Option ι,inferInstance,fun i => i.elim (fun x => Numerics.on n 1*fF ‖x-cen n 1‖) g,_,_,?_,fun x => sum_nonneg fun i _ => mul_self_nonneg (g i x),HI.sum univ fun i _ => ipI (a i).2 (a i).2,b,by simp [sq],fun f h => ?_⟩
  --> ⊢ ∀ (i : Option ι), Continuous ((fun i => i.elim (fun x => ↑(on n 1) * fF ‖x - cen n 1‖) g) i)
  · rintro (_|i)
    --> ⊢ Continuous ((fun i => i.elim (fun x => ↑(on n 1) * fF ‖x - cen n 1‖) g) none)
    · dsimp [fF]; /-> ⊢ Continuous fun x => ↑(on n 1) * ∑ i ∈ range 21, fc i * rexp (-ba 0 (24 + i) * ‖x - cen n 1‖ ^ 2) -/ fun_prop
    --> i : ι  ⊢ Continuous ((fun i => i.elim (fun x => ↑(on n 1) * fF ‖x - cen n 1‖) g) (some i))
    · exact (a i).1
  --> f : Space → ℝ;  h : Te f
  --> ⊢ 0 ≤ ((ee 0 + ee 1) * TT f f + ∫ (x : Space), … x * f x ^ 2) + ∑ i, ip f ((fun i => i.elim (fun x => ↑(on n 1) * fF ‖x - cen n 1‖) g) i) ^ 2
  have H : H1 f := ⟨h.s,h.l2,fun _ => (h.d _).l2⟩
  have d := c ⟨f,H⟩
  --> d : 0 ≤ ((MM F 0 (on n 0) (cen n 0)) ⟨f, H⟩) ⟨f, H⟩ + ((MM F 1 (on n 1) (cen n 1)) ⟨f, H⟩) ⟨f, H⟩ + (↑(on n 1) * ip (↑⟨f, H⟩) (Cb n 2 xf)) ^ 2 + ∑ i, ip (↑⟨f, H⟩) (g i) ^ 2
  have t (s) := HI.of (MdI F s (Numerics.on n s) (cen n s) H H).i
  --> t : ∀ (s : ℕ), HI (Md s (on n s) (cen n s) f f) (∫ (x : Space), Md s (on n s) (cen n s) f f x)
  have := ((t 0).add (t 1)).le (((TTi h).mul (ee 0+ee 1)).add (h.i2 cV)) fun x => by
    --> x : Space
    --> ⊢ Md 0 (on n 0) (cen n 0) f f x + Md 1 (on n 1) (cen n 1) f f x ≤ (ee 0 + ee 1) * ∑ k, D (ev k) f x ^ 2 + (kk 0 + kk 1 - ↑(on n 0) * gs 9 ‖x‖ - ↑(on n 1) * gs 10 ‖x - cen n 1‖) * f x ^ 2
    simp only [Md,show cen n 0=0 by simp [cen],sub_zero,← sq]; /-> ⊢ ee 0 * ∑ x_1, D (ev x_1) f x ^ 2 + (kk 0 - ↑(on n 0) * gs (9 + 0) ‖x‖) * f x * f x + (ee 1 * ∑ x_1, D (ev x_1) f x ^ 2 + (kk 1 - ↑(on n 1) * gs (9 + 1) ‖x - cen n 1‖) * f x * f x) ≤ (ee 0 + ee 1) * ∑ x_1, D (ev x_1) f x ^ 2 + … -/ linarith
  --> this : (∫ (x : Space), Md 0 (on n 0) (cen n 0) f f x) + ∫ (x : Space), Md 1 (on n 1) (cen n 1) f f x ≤ (ee 0 + ee 1) * TT f f + ∫ (x : Space), (kk 0 + kk 1 - ↑(on n 0) * gs 9 ‖x‖ - ↑(on n 1) * gs 10 ‖x - cen n 1‖) * f x ^ 2
  have z : ip f (fun x => Numerics.on n 1*fF ‖x-cen n 1‖)=Numerics.on n 1*ip f (Cb n 2 xf) := by simp only [ip,Cbf F,mul_left_comm (f _),integral_const_mul]
  simp only [Fintype.sum_option,Option.elim,z,MMe] at d ⊢; /-> d : 0 ≤ ((∫ (x : Space), Md 0 (on n 0) (cen n 0) f f x) + ∫ (x : Space), Md 1 (on n 1) (cen n 1) f f x) + (↑(on n 1) * ip f (Cb n 2 xf)) ^ 2 + ∑ x, ip f (g x) ^ 2  ⊢ 0 ≤ ((ee 0 + ee 1) * TT f f + ∫ (x : Space), (kk 0 + kk 1 - ↑(on n 0) * gs 9 ‖x‖ - ↑(on n 1) * gs 10 ‖x - cen n 1‖) * f x ^ 2) + ((↑(on n 1) * ip f (Cb n 2 xf)) ^ 2 + ∑ x, ip f (g x) ^ 2) -/ linarith
def FF (C x : Space) := 1.005^4*fF ‖x-C‖^2
def ph (d : ℝ) := 5/max d 0.0026-gs 5 d
lemma axis (B C : Space) (h : 0<‖C-B‖) : ∃ v : Space, ‖v‖=π/(2*‖C-B‖) ∧ ∀ x, inner ℝ v (x-B)^2≤‖v‖^2*‖x-B‖^2 ∧ (π/2-inner ℝ v (x-B))^2≤‖v‖^2*‖x-C‖^2 := by
  have cs (v x : Space) : inner ℝ v x^2≤‖v‖^2*‖x‖^2 := by rw [← mul_pow,← sq_abs]; gcongr; /-> ⊢ |inner ℝ v x| ≤ ‖v‖ * ‖x‖ -/ exact abs_real_inner_le_norm _ _
  refine ⟨(π/(2*‖C-B‖^2)) • (C-B),by rw [norm_smul,norm_of_nonneg (by positivity)]; field_simp,fun x => ⟨cs _ _,le_of_eq_of_le ?_ (cs _ _)⟩⟩
  --> x : Space
  --> ⊢ (π / 2 - inner ℝ ((π / (2 * ‖C - B‖ ^ 2)) • (C - B)) (x - B)) ^ 2 = inner ℝ ((π / (2 * ‖C - B‖ ^ 2)) • (C - B)) (x - C) ^ 2
  rw [← sub_add_sub_cancel x C B,inner_add_right,real_inner_smul_left (C-B) (C-B),real_inner_self_eq_norm_sq]
  --> ⊢ (π / 2 - (… + π / (2 * ‖C - B‖ ^ 2) * ‖C - B‖ ^ 2)) ^ 2 = inner ℝ ((π / (2 * ‖C - B‖ ^ 2)) • (C - B)) (x - C) ^ 2
  generalize inner ℝ _ (x-C)=a
  --> a : ℝ  ⊢ (π / 2 - (a + π / (2 * ‖C - B‖ ^ 2) * ‖C - B‖ ^ 2)) ^ 2 = a ^ 2
  field_simp; /-> ⊢ (π - (2 * a + π)) ^ 2 = 2 ^ 2 * a ^ 2 -/ ring
lemma LBp (F : Facts) (B C : Space) (h : 0.0026<‖C-B‖) : ∃ t : ℝ, 1≤t ∧ t≤1.005 ∧
    LB (ee 0+ee 1) (fun x => kap-t*gs 9 (t*‖x-B‖)-t*gs 10 (t*‖x-C‖)) (FF C) (c0+3*ph ‖C-B‖) := by
  have ⟨_,_,_,⟨e0,e1,_⟩,_,_,bp,fp,_,c1,⟨c2,c3⟩,⟨_,_,k3⟩,_⟩ := F
  --> left✝⁷ : ∀ i < 14, 0 < fa i ∧ 0 < pa i
  --> left✝⁶ : ∀ i < 210001, upp 0 (lo i) (hi i) ≤ iv (hi i) + zz 2 ∧ upp 4 (lo i) (hi i) ≤ iv (hi i) + zz 2 ∧ upp 5 (lo i) (hi i) ≤ 5 * iv (hi i) + zz 3
  --> left✝⁵ : ∀ i < 210001, ∀ j < 20, nB i ≤ zz 0 + mw (wt (hi i)) (dil 9 i j) ∧ nC i ≤ zz 1 + dil 10 i j
  --> e0 : 0 < ee 0;  e1 : 0 < ee 1
  --> right✝¹ : 0 < hh 0 ∧ 0 < hh 1 ∧ ee 0 + ee 1 + 8 * hh 0 + 4 * hh 1 ≤ 0.5
  --> left✝⁴ : ∀ i < 120000, ∀ s < 2, ∀ l < 3, ric (ee s) (↑l * (↑l + 1)) (upp (9 + s) (↑i / 10000) ((↑i + 1) / 10000) - kk s) (↑i / 10000) ((↑i + 1) / 10000) (bl s l i) (rb s l (i + 1)) ≤ 0
  --> left✝³ : ∀ s < 2, ∀ l < 3, 0 ≤ rb s l 120000 ∧ upp (9 + s) 12 0 ≤ kk s
  --> bp : ∀ p < 2, ∀ i < 52, 0 < ba p i;  fp : ∀ i < 21, 0 ≤ fc i ∧ bz 0 (24 + i) = 1 ∧ bo 0 (24 + i) = 0
  --> left✝² : ∀ n < 2122, ∀ p < 2, sec n p ≤ 0
  --> c1 : ∀ n < 2120, 1.005 * cst (n + 2) ≤ c0 + 3 * (5 * iv (dd (n + 2)) - upp 5 (dd (n + 3)) (dd (n + 2)))
  --> c2 : cst 0 + cst 1 + 3 * zz 3 ≤ c0;  c3 : dd 2122 ≤ 26e-4;  left✝¹ : 0 ≤ kk 0;  left✝ : 0 ≤ kk 1
  --> k3 : 1.005 * (kk 0 + kk 1) ≤ kap
  --> right✝ : (π / (2 * DD)) ^ 2 ≤ 7885e-5 ∧ 8 * (512 + 2 * gab 2 + 6 * gab 1) + 6 * gab 5 ≤ KK + 15 / 26e-4 ∧ -86.451042 ≤ LL ∧ (∀ a < 58, 0 < ua a) ∧ (∀ i < 22, 0 < uN i) ∧ UU < -52.499568 ∧ True
  have d0 : 0<‖C-B‖ := by linarith only [h]
  rw [ph,max_eq_left h.le]
  --> ⊢ ∃ t, 1 ≤ t ∧ t ≤ 1.005 ∧ LB (ee 0 + ee 1) … (FF C) (c0 + 3 * (5 / ‖C - B‖ - gs 5 ‖C - B‖))
  by_cases far : ‖C-B‖≤100
  --> far : ‖C - B‖ ≤ 100
  · obtain a|⟨n,hn,a,b⟩ := cross (fun n => ‖C-B‖≤dd (n+2)) (by simpa [dd] using far) 2120
    --> a : ‖C - B‖ ≤ dd (2120 + 2)
    · exact absurd (a.trans c3) h.not_ge
    --> n : ℕ;  hn : n < 2120;  a : ‖C - B‖ ≤ dd (n + 2);  b : ¬‖C - B‖ ≤ dd (n + 1 + 2)
    replace b : dd (n+3)≤‖C-B‖ := (not_le.1 b).le
    have r : dd (n+2)=1.005*dd (n+3) := by simp [dd,pow_succ]; /-> ⊢ 100 / 1.005 ^ n = 1.005 * (100 / (1.005 ^ n * 1.005)) -/ field_simp
    obtain ⟨t,ht⟩ : ∃ t, t*‖C-B‖=dd (n+2) := ⟨_,div_mul_cancel₀ _ d0.ne'⟩
    have t1 : 1≤t := by nlinarith only [ht,a,d0]
    have t2 : t≤1.005 := by nlinarith only [ht,b,r,d0]
    have t0 : 0<t := by positivity
    obtain ⟨R,hR⟩ : ∃ R : Space ≃ₗᵢ[ℝ] Space, R (C-B)=‖C-B‖ • ev 2 := ⟨_,Submodule.reflection_sub (by simp [norm_smul])⟩
    have N (x) : ‖t • R x‖=t*‖x‖ := by simp [norm_smul,t0.le]
    have M (x) : ‖t • R (x-B)-cen (n+2) 1‖=t*‖x-C‖ := by
      rw [cen,Nat.cast_one,one_mul,← ht,mul_smul,← hR,← smul_sub,← map_sub,N]; /-> ⊢ t * ‖x - B - (C - B)‖ = t * ‖x - C‖ -/ simp
    have L := LBn F (n:=n+2) (by omega)
    --> L : LB (ee 0 + ee 1) (fun x => kk 0 + kk 1 - ↑(on (n + 2) 0) * gs 9 ‖x‖ - ↑(on (n + 2) 1) * gs 10 ‖x - cen (n + 2) 1‖) (fun x => (↑(on (n + 2) 1) * fF ‖x - cen (n + 2) 1‖) ^ 2) (cst (n + 2))
    have o (s) : Numerics.on (n+2) s=1 := if_neg (by omega)
    have K := L.sim t0 R B
    --> K : LB ((ee 0 + ee 1) / t) (fun x => t * (kk 0 + kk 1 - ↑(on (n + 2) 0) * gs 9 ‖t • R (x - B)‖ - ↑(on (n + 2) 1) * gs 10 ‖t • R (x - B) - cen (n + 2) 1‖)) (fun x => t ^ 4 * (↑(on (n + 2) 1) * fF ‖t • R (x - B) - cen (n + 2) 1‖) ^ 2) (t * cst (n + 2))
    simp only [N,M,o,Nat.cast_one,one_mul] at K
    --> K : LB ((ee 0 + ee 1) / t) (fun x => t * (kk 0 + kk 1 - gs 9 (t * ‖x - B‖) - gs 10 (t * ‖x - C‖))) (fun x => t ^ 4 * fF (t * ‖x - C‖) ^ 2) (t * cst (n + 2))
    refine ⟨t,t1,t2,K.mono (by fun_prop) (div_le_self (by positivity) t1) (fun x => by nlinarith only [t2,k3,(kkp F).1,(kkp F).2.1]) (fun x => ?_) ?_⟩
    --> x : Space  ⊢ t ^ 4 * fF (t * ‖x - C‖) ^ 2 ≤ FF C x
    · have p : 0≤fF (t*‖x-C‖) := sum_nonneg fun i h => mul_nonneg (fp i (mem_range.1 h)).1 (exp_pos _).le
      unfold FF; gcongr
      --> ⊢ fF (t * ‖x - C‖) ≤ fF ‖x - C‖
      refine sum_le_sum fun i h => ?_
      --> i : ℕ;  h : i ∈ range 21
      --> ⊢ fc i * rexp (-ba 0 (24 + i) * (t * ‖x - C‖) ^ 2) ≤ fc i * rexp (-ba 0 (24 + i) * ‖x - C‖ ^ 2)
      rw [mem_range] at h
      --> h : i < 21
      have := (fp i h).1
      --> this : 0 ≤ fc i
      have := bp 0 (by simp) (24+i) (by omega)
      --> this : 0 < ba 0 (24 + i)
      simp only [neg_mul]; gcongr; /-> ⊢ ‖x - C‖ ≤ t * ‖x - C‖ -/ exact le_mul_of_one_le_left (norm_nonneg _) t1
    --> ⊢ t * cst (n + 2) ≤ c0 + 3 * (5 / ‖C - B‖ - gs 5 ‖C - B‖)
    · have i : In (dd (n+3)) (dd (n+2)) ‖C-B‖ := ⟨by unfold dd; positivity,b,fun _ => a⟩
      linear_combination c1 n hn+mul_le_mul_of_nonneg_right t2 L.pos+3*(enc F 5 i).2+15*(ivl i d0).2
  --> far : ¬‖C - B‖ ≤ 100
  have a : LB (ee 0+ee 1) (fun x => kk 0+kk 1-gs 9 ‖x-B‖) (FF C) (cst 0) :=
    ((LBn F (n:=0) (by simp)).sim one_pos (.refl _ _) B).mono (by fun_prop) (by simp) (by simp [Numerics.on]) (fun x => by simp [Numerics.on,FF]; positivity) (by simp)
  have z (x : Space) : x-(C-cen 1 1)-cen 1 1=x-C := by abel
  have b : LB (ee 0+ee 1) (fun x => kk 0+kk 1-gs 10 ‖x-C‖) (FF C) (cst 1) :=
    ((LBn F (n:=1) (by simp)).sim one_pos (.refl _ _) (C-cen 1 1)).mono (by fun_prop) (by simp) (by simp [Numerics.on,z]) (fun x => by simp [Numerics.on,FF,z]; linarith only [sq_nonneg (fF ‖x-C‖)]) (by simp)
  obtain ⟨v,nv,hv⟩ := axis B C d0
  --> v : Space;  nv : ‖v‖ = π / (2 * ‖C - B‖)
  --> hv : ∀ (x : Space), inner ℝ v (x - B) ^ 2 ≤ ‖v‖ ^ 2 * ‖x - B‖ ^ 2 ∧ (π / 2 - inner ℝ v (x - B)) ^ 2 ≤ ‖v‖ ^ 2 * ‖x - C‖ ^ 2
  refine ⟨1,le_rfl,by norm_num,(a.ims b v B).mono (by fun_prop) le_rfl (fun x => ?_) (fun _ => le_rfl) (by linear_combination c2+3*(kern F d0).2.2)⟩
  --> x : Space
  --> ⊢ cos (inner ℝ v (x - B)) ^ 2 * (kk 0 + kk 1 - gs 9 ‖x - B‖) + sin (inner ℝ v (x - B)) ^ 2 * (kk 0 + kk 1 - gs 10 ‖x - C‖) + (ee 0 + ee 1) * ‖v‖ ^ 2 ≤ kap - 1 * gs 9 (1 * ‖x - B‖) - 1 * gs 10 (1 * ‖x - C‖)
  have k : ‖v‖^2≤(π/200)^2 := by rw [nv]; gcongr; /-> ⊢ 200 ≤ 2 * ‖C - B‖ -/ linarith only [far]
  have t (s) {θ r : ℝ} (h : θ^2≤‖v‖^2*r^2) : sin θ^2*gs s r≤(π/200)^2*gmo s := by
    linear_combination sin θ^2*le_abs_self (gs s r)+|gs s r| *(sin_sq_le_sq (x:=θ)+h+r^2*k)+(π/200)^2*gsmo F s r
  have u := t 9 (hv x).1
  --> u : sin (inner ℝ v (x - B)) ^ 2 * gs 9 ‖x - B‖ ≤ (π / 200) ^ 2 * gmo 9
  have w := t 10 (hv x).2
  --> w : sin (π / 2 - inner ℝ v (x - B)) ^ 2 * gs 10 ‖x - C‖ ≤ (π / 200) ^ 2 * gmo 10
  rw [sin_pi_div_two_sub] at w
  --> w : cos (inner ℝ v (x - B)) ^ 2 * gs 10 ‖x - C‖ ≤ (π / 200) ^ 2 * gmo 10
  simp only [one_mul,kap]
  --> ⊢ … ≤ kk 0 + kk 1 + (π / 200) ^ 2 * (ee 0 + ee 1 + gmo 9 + gmo 10) - gs 9 ‖x - B‖ - gs 10 ‖x - C‖
  linear_combination u+w+(ee 0+ee 1)*k+(kk 0+kk 1-gs 9 ‖x-B‖-gs 10 ‖x-C‖)*sin_sq_add_cos_sq (inner ℝ v (x-B))
def B1 : Space := !₂[0.004,0,2.831]
def B2 : Space := !₂[-0.004,0,-2.763]
lemma BB : ‖B1-B2‖=DD := by rw [← sqrt_sq (norm_nonneg _),n2,DD]; congr 1; simp [B1,B2]; /-> ⊢ (4e-3 + 4e-3) ^ 2 + (2.831 + 2.763) ^ 2 = 31.2929 -/ norm_num
def vB (r : ℝ) := 5/r-gs 2 r
def vC (r : ℝ) := 6/r-6*gs 1 r
def ww (C x : Space) := vB ‖x-B1‖+vB ‖x-B2‖+vC ‖x-C‖
def ob (k : ℝ) (C : Space) (f : Space → ℝ) (x : Space) := 2⁻¹*∑ j, D (ev j) f x^2+(k-ww C x)*f x^2
lemma hfin {e a b k : ℝ} {C} {V f : Space → ℝ} (h : Te f) (cV : Continuous V) (ha : 0≤a) (hb : 0≤b) (he : e+8*a+4*b≤0.5)
    (l : ∀ x, 0<‖x-B1‖ → 0<‖x-B2‖ → 0<‖x-C‖ → ww C x+V x≤k+a/‖x-B1‖^2+a/‖x-B2‖^2+b/‖x-C‖^2) : e*TT f f+(∫ x, V x*f x^2)≤∫ x, ob k C f x := by
  have H (c : Space) := hardy h (·-c) (by fun_prop) ev (by intros; /-> c : Space;  k✝ : Fin 3  ⊢ x✝ + t✝ • ev k✝ - c = x✝ - c + t✝ • ev k✝ -/ abel)
  --> H : ∀ (c : Space), Integrable (fun x => f x ^ 2 / ‖x - c‖ ^ 2) volume ∧ ∫ (x : Space), f x ^ 2 / ‖x - c‖ ^ 2 ≤ 4 * ∑ k, ∫ (x : Space), D (ev k) f x ^ 2
  have c (c : Space) := HI.of (coulI h (·-c) (by fun_prop) ev (by intros; abel))
  --> c : ∀ (c : Space), HI (fun x => ‖x - c‖⁻¹ * f x ^ 2) (∫ (x : Space), ‖x - c‖⁻¹ * f x ^ 2)
  have T : ∑ k, ∫ x, D (ev k) f x^2=TT f f := by simp only [TT,ip,sq]
  rw [T] at H
  --> H : ∀ (c : Space), … ∧ … ≤ 4 * TT f f
  have I : HI (ob k C f) _ := ((((TTi h).mul 2⁻¹).add (h.i2 (g:=fun x => k+gs 2 ‖x-B1‖+gs 2 ‖x-B2‖+6*gs 1 ‖x-C‖) (by fun_prop))).sub ((((c B1).add (c B2)).mul 5).add ((c C).mul 6))).cg (fun x => by simp only [ob,ww,vB,vC]; ring) rfl
  --> I : HI (ob k C f) ((2⁻¹ * TT f f + ∫ (x : Space), (k + gs 2 ‖x - B1‖ + gs 2 ‖x - B2‖ + 6 * gs 1 ‖x - C‖) * f x ^ 2) - (5 * ((∫ (x : Space), ‖x - B1‖⁻¹ * f x ^ 2) + ∫ (x : Space), ‖x - B2‖⁻¹ * f x ^ 2) + 6 * ∫ (x : Space), ‖x - C‖⁻¹ * f x ^ 2))
  have n (c : Space) : ∀ᵐ x : Space, 0<‖x-c‖ := by simpa [sub_eq_zero] using Measure.ae_ne volume c
  have := (((TTi h).mul 2⁻¹).add (h.i2 cV)).ale ((HI.of I.i).add ((((HI.of (H B1).1).add (.of (H B2).1)).mul a).add ((HI.of (H C).1).mul b))) (by
    --> ⊢ ∀ᵐ (x : Space), 2⁻¹ * ∑ k, D (ev k) f x ^ 2 + V x * f x ^ 2 ≤ ob k C f x + (a * (f x ^ 2 / ‖x - B1‖ ^ 2 + f x ^ 2 / ‖x - B2‖ ^ 2) + b * (f x ^ 2 / ‖x - C‖ ^ 2))
    filter_upwards [n B1,n B2,n C] with x p q r
    --> x : Space;  p : 0 < ‖x - B1‖;  q : 0 < ‖x - B2‖;  r : 0 < ‖x - C‖
    unfold ob; /-> ⊢ … ≤ 2⁻¹ * ∑ j, D (ev j) f x ^ 2 + (k - ww C x) * f x ^ 2 + … -/ linear_combination f x^2*l x p q r)
  --> this : 2⁻¹ * TT f f + ∫ (x : Space), V x * f x ^ 2 ≤ (∫ (x : Space), ob k C f x) + (a * ((∫ (x : Space), f x ^ 2 / ‖x - B1‖ ^ 2) + ∫ (x : Space), f x ^ 2 / ‖x - B2‖ ^ 2) + b * ∫ (x : Space), f x ^ 2 / ‖x - C‖ ^ 2)
  linear_combination this+a*((H B1).2+(H B2).2)+b*(H C).2+mul_le_mul_of_nonneg_right he (TTp f)
def KC (C : Space) := KK+3*ph ‖C-B1‖+3*ph ‖C-B2‖
lemma oneB (F : Facts) (C : Space) : ∃ (k : ℝ) (ι : Type) (_ : Fintype ι) (g : ι → Space → ℝ), (∀ i, Continuous (g i) ∧ MemLp (g i) 2) ∧
    8*k+∑ i, ip (g i) (g i)≤KC C ∧ ∀ f, Te f → 0≤(∫ x, ob k C f x)+∑ i, ip f (g i)^2 := by
  obtain ⟨-,-,-,⟨e0,e1,h0,h1,he⟩,-,-,bp,-,-,-,-,-,kp,ti,-⟩ := id F
  --> e0 : 0 < ee 0;  e1 : 0 < ee 1;  h0 : 0 < hh 0;  h1 : 0 < hh 1
  --> he : ee 0 + ee 1 + 8 * hh 0 + 4 * hh 1 ≤ 0.5;  bp : ∀ p < 2, ∀ i < 52, 0 < ba p i
  --> kp : (π / (2 * DD)) ^ 2 ≤ 7885e-5
  --> ti : 8 * (512 + 2 * gab 2 + 6 * gab 1) + 6 * gab 5 ≤ KK + 15 / 26e-4
  by_cases h : 0.0026<‖C-B1‖ ∧ 0.0026<‖C-B2‖
  --> h : 26e-4 < ‖C - B1‖ ∧ 26e-4 < ‖C - B2‖
  · obtain ⟨s,s1,s2,a⟩ := LBp F B1 C h.1
    --> s : ℝ;  s1 : 1 ≤ s;  s2 : s ≤ 1.005
    --> a : LB (ee 0 + ee 1) (fun x => kap - s * gs 9 (s * ‖x - B1‖) - s * gs 10 (s * ‖x - C‖)) (FF C) (c0 + 3 * ph ‖C - B1‖)
    obtain ⟨t,t1,t2,b⟩ := LBp F B2 C h.2
    --> t : ℝ;  t1 : 1 ≤ t;  t2 : t ≤ 1.005
    --> b : LB (ee 0 + ee 1) (fun x => kap - t * gs 9 (t * ‖x - B2‖) - t * gs 10 (t * ‖x - C‖)) (FF C) (c0 + 3 * ph ‖C - B2‖)
    obtain ⟨v,nv,hv⟩ := axis B1 B2 (by rw [norm_sub_rev,BB,DD]; /-> ⊢ 0 < √31.2929 -/ positivity)
    --> v : Space;  nv : ‖v‖ = π / (2 * ‖B2 - B1‖)
    --> hv : ∀ (x : Space), inner ℝ v (x - B1) ^ 2 ≤ ‖v‖ ^ 2 * ‖x - B1‖ ^ 2 ∧ (π / 2 - inner ℝ v (x - B1)) ^ 2 ≤ ‖v‖ ^ 2 * ‖x - B2‖ ^ 2
    rw [norm_sub_rev,BB] at nv; rw [← nv] at kp
    --> kp : ‖v‖ ^ 2 ≤ 7885e-5;  nv : ‖v‖ = π / (2 * DD)
    obtain ⟨cV,ι,_,g,ρ,m,cg,p,i,l,u,q⟩ := a.ims b v B1
    --> cV : Continuous fun x => cos (inner ℝ v (x - B1)) ^ 2 * (kap - s * gs 9 (s * ‖x - B1‖) - s * gs 10 (s * ‖x - C‖)) + sin (inner ℝ v (x - B1)) ^ 2 * (kap - t * gs 9 (t * ‖x - B2‖) - t * gs 10 (t * ‖x - C‖)) + (ee 0 + ee 1) * ‖v‖ ^ 2
    --> ι : Type;  w✝ : Fintype ι;  g : ι → Space → ℝ;  ρ : Space → ℝ;  m : ℝ
    --> cg : ∀ (i : ι), Continuous (g i);  p : ∀ (x : Space), 0 ≤ ρ x;  i : HI ρ m
    --> l : m ≤ c0 + 3 * ph ‖C - B1‖ + (c0 + 3 * ph ‖C - B2‖)
    --> u : ∀ (x : Space), ∑ i, g i x ^ 2 ≤ FF C x + ρ x
    --> q : ∀ (f : Space → ℝ), Te f → 0 ≤ ((ee 0 + ee 1) * TT f f + ∫ (x : Space), (fun x => cos (inner ℝ v (x - B1)) ^ 2 * (kap - s * gs 9 (s * ‖x - B1‖) - s * gs 10 (s * ‖x - C‖)) + sin (inner ℝ v (x - B1)) ^ 2 * (kap - t * gs 9 (t * ‖x - B2‖) - t * gs 10 (t * ‖x - C‖)) + (ee 0 + ee 1) * ‖v‖ ^ 2) x * f x ^ 2) + ∑ i, ip f (g i) ^ 2
    have I : HI (FF C) (1.005^4*ff) := HI.mul ((HI.bil (range 21) (range 21) fc fc fun i a j b => GGi (add_pos (bp 0 (by simp) (24+i) (by simp at a; omega)) (bp 0 (by simp) (24+j) (by simp at b; omega))) C C).cg (fun x => (sq (fF ‖x-C‖)).symm) (by simp [ff])) _
    have L (j) : MemLp (g j) 2 := (memLp_two_iff_integrable_sq (cg j).aestronglyMeasurable).2 <| (I.add i).i.mono' ((cg j).pow 2).aestronglyMeasurable (ae_of_all _ fun x => by
      --> j : ι;  x : Space  ⊢ ‖g j x ^ 2‖ ≤ FF C x + ρ x
      rw [norm_of_nonneg (sq_nonneg _)]; /-> ⊢ g j x ^ 2 ≤ FF C x + ρ x -/ exact (single_le_sum (f:=fun j => g j x^2) (fun _ _ => sq_nonneg _) (mem_univ j)).trans (u x))
    refine ⟨k1,ι,inferInstance,g,fun i => ⟨cg i,L i⟩,?_,fun f hf => (q f hf).trans (add_le_add (hfin hf cV h0.le h1.le he fun x p1 p2 p3 => ?_) le_rfl)⟩
    --> ⊢ 8 * k1 + ∑ i, ip (g i) (g i) ≤ KC C
    · have := (HI.sum univ fun j _ => ipI (L j) (L j)).le (I.add i) (by simpa only [sq] using u)
      --> this : ∑ i, ip (g i) (g i) ≤ 1.005 ^ 4 * ff + m
      unfold KC KK; /-> ⊢ 8 * k1 + ∑ i, ip (g i) (g i) ≤ 8 * k1 + 1.005 ^ 4 * ff + 2 * c0 + 3 * ph ‖C - B1‖ + 3 * ph ‖C - B2‖ -/ linarith
    --> f : Space → ℝ;  hf : Te f;  x : Space;  p1 : 0 < ‖x - B1‖;  p2 : 0 < ‖x - B2‖;  p3 : 0 < ‖x - C‖
    --> ⊢ ww C x + (cos (inner ℝ v (x - B1)) ^ 2 * (kap - s * gs 9 (s * ‖x - B1‖) - s * gs 10 (s * ‖x - C‖)) + sin (inner ℝ v (x - B1)) ^ 2 * (kap - t * gs 9 (t * ‖x - B2‖) - t * gs 10 (t * ‖x - C‖)) + (ee 0 + ee 1) * ‖v‖ ^ 2) ≤ k1 + hh 0 / ‖x - B1‖ ^ 2 + hh 0 / ‖x - B2‖ ^ 2 + hh 1 / ‖x - C‖ ^ 2
    have A := (major F p1 s1 s2).1 _ ((hv x).1.trans (by gcongr))
    --> A : 5 / ‖x - B1‖ - gs 2 ‖x - B1‖ ≤ hh 0 / ‖x - B1‖ ^ 2 + zz 0 + cos (inner ℝ v (x - B1)) ^ 2 * (s * gs 9 (s * ‖x - B1‖))
    have B := (major F p2 t1 t2).1 _ ((hv x).2.trans (by gcongr))
    --> B : 5 / ‖x - B2‖ - gs 2 ‖x - B2‖ ≤ hh 0 / ‖x - B2‖ ^ 2 + zz 0 + cos (π / 2 - inner ℝ v (x - B1)) ^ 2 * (t * gs 9 (t * ‖x - B2‖))
    rw [cos_pi_div_two_sub] at B
    --> B : 5 / ‖x - B2‖ - gs 2 ‖x - B2‖ ≤ hh 0 / ‖x - B2‖ ^ 2 + zz 0 + sin (inner ℝ v (x - B1)) ^ 2 * (t * gs 9 (t * ‖x - B2‖))
    simp only [ww,vB,vC,k1]
    --> ⊢ 5 / ‖x - B1‖ - gs 2 ‖x - B1‖ + (5 / ‖x - B2‖ - gs 2 ‖x - B2‖) + (6 / ‖x - C‖ - 6 * gs 1 ‖x - C‖) + … ≤ kap + 7885e-5 * (ee 0 + ee 1) + 2 * zz 0 + zz 1 + hh 0 / ‖x - B1‖ ^ 2 + hh 0 / ‖x - B2‖ ^ 2 + hh 1 / ‖x - C‖ ^ 2
    generalize inner ℝ v (x-B1)=θ at A B ⊢
    --> θ : ℝ
    --> A : 5 / ‖x - B1‖ - gs 2 ‖x - B1‖ ≤ hh 0 / ‖x - B1‖ ^ 2 + zz 0 + cos θ ^ 2 * (s * gs 9 (s * ‖x - B1‖))
    --> B : 5 / ‖x - B2‖ - gs 2 ‖x - B2‖ ≤ hh 0 / ‖x - B2‖ ^ 2 + zz 0 + sin θ ^ 2 * (t * gs 9 (t * ‖x - B2‖))
    --> ⊢ … + (cos θ ^ 2 * … + sin θ ^ 2 * … + (ee 0 + ee 1) * ‖v‖ ^ 2) ≤ …
    linear_combination A+B+cos θ^2*(major F p3 s1 s2).2+sin θ^2*(major F p3 t1 t2).2+(ee 0+ee 1)*kp+(kap-(6/‖x-C‖-6*gs 1 ‖x-C‖)+hh 1/‖x-C‖^2+zz 1)*sin_sq_add_cos_sq θ
  --> h : ¬(26e-4 < ‖C - B1‖ ∧ 26e-4 < ‖C - B2‖)
  have A (s r) := abs_le.1 (gsab F s r)
  --> A : ∀ (s : ℕ) (r : ℝ), -gab s ≤ gs s r ∧ gs s r ≤ gab s
  refine ⟨512+2*gab 2+6*gab 1,Empty,inferInstance,0,by simp,?_,fun f hf => ?_⟩
  --> ⊢ 8 * (512 + 2 * gab 2 + 6 * gab 1) + ∑ i, ip (0 i) (0 i) ≤ KC C
  · have p (d : ℝ) : 0≤5/max d 0.0026 := by positivity
    simp only [KC,ph,univ_eq_empty,sum_empty]
    --> ⊢ 8 * (512 + 2 * gab 2 + 6 * gab 1) + 0 ≤ KK + 3 * (5 / max ‖C - B1‖ 26e-4 - gs 5 ‖C - B1‖) + 3 * (5 / max ‖C - B2‖ 26e-4 - gs 5 ‖C - B2‖)
    rcases not_and_or.1 h with h|h <;> rw [max_eq_right (not_lt.1 h)] <;> linarith [p ‖C-B1‖,p ‖C-B2‖,(A 5 ‖C-B1‖).2,(A 5 ‖C-B2‖).2]
  --> f : Space → ℝ;  hf : Te f
  --> ⊢ 0 ≤ (∫ (x : Space), ob (512 + 2 * gab 2 + 6 * gab 1) C f x) + ∑ i, ip f (0 i) ^ 2
  have t {r : ℝ} (h : 0<r) : 1/r≤32+1/128/r^2 := by field_simp; /-> ⊢ r * 128 ≤ r ^ 2 * 32 * 128 + 1 -/ linarith [sq_nonneg (64*r-1)]
  have := hfin (e:=0) (a:=5/128) (b:=6/128) (k:=512+2*gab 2+6*gab 1) (C:=C) (V:=fun _ => 0) hf continuous_const (by norm_num) (by norm_num) (by norm_num) fun x a b c => by
    --> x : Space;  a : 0 < ‖x - B1‖;  b : 0 < ‖x - B2‖;  c : 0 < ‖x - C‖
    --> ⊢ ww C x + 0 ≤ 512 + 2 * gab 2 + 6 * gab 1 + 5 / 128 / ‖x - B1‖ ^ 2 + 5 / 128 / ‖x - B2‖ ^ 2 + 6 / 128 / ‖x - C‖ ^ 2
    simp only [ww,vB,vC]; /-> ⊢ 5 / ‖x - B1‖ - gs 2 ‖x - B1‖ + (5 / ‖x - B2‖ - gs 2 ‖x - B2‖) + (6 / ‖x - C‖ - 6 * gs 1 ‖x - C‖) + 0 ≤ … -/ linear_combination 5*t a+5*t b+6*t c+(A 2 ‖x-B1‖).1+(A 2 ‖x-B2‖).1+6*(A 1 ‖x-C‖).1
  --> this : 0 * TT f f + ∫ (x : Space), 0 * f x ^ 2 ≤ ∫ (x : Space), ob (512 + 2 * gab 2 + 6 * gab 1) C f x
  simpa using this

end
section
abbrev Cf (n : ℕ) := Fin n → Space
lemma ipI2 {n} {f g : Cf n → ℝ} (h : MemLp f 2) (k : MemLp g 2) : HI (fun x => f x*g x) (∫ x, f x*g x) := .of (h.integrable_mul k)
abbrev ins {n} (i : Fin (n+1)) (y : Space) (z : Cf n) : Cf (n+1) := i.insertNth y z
lemma HI.sl {n} {f : Cf (n+1) → ℝ} {a} (h : HI f a) (i) : HI (fun z => ∫ y, f (ins i y z)) a := by
  have k := h.comp (volume_preserving_piFinSuccAbove (fun _ => Space) i).symm
  exact ⟨k.i.integral_prod_right,(integral_prod_symm _ k.i).symm.trans k.e⟩
lemma Te.aff {E H : Type} [NormedAddCommGroup E] [NormedSpace ℝ E] [FiniteDimensional ℝ E] [NormedAddCommGroup H] [NormedSpace ℝ H]
    {f : H → ℝ} (h : Te f) (L : E →ₗ[ℝ] H) (i : Function.Injective L) (u : E → H) (c) (e : ∀ y, u y=L y+c) :
    Te (fun y => f (u y)) ∧ ∀ v y, D v (fun y => f (u y)) y=D (L v) f (u y) := by
  simp only [e]
  --> ⊢ (Te fun y => f (L y + c)) ∧ ∀ (v y : E), D v (fun y => f (L y + c)) y = D (L v) f (L y + c)
  refine ⟨⟨h.s.comp (L.toContinuousLinearMap.contDiff.add contDiff_const),(h.k.comp_homeomorph (Homeomorph.addRight c)).comp_isClosedEmbedding (L.isClosedEmbedding_of_injective (LinearMap.ker_eq_bot.2 i))⟩,fun v y => ?_⟩
  --> v y : E
  exact congrArg (· v) ((h.s.df _).hasFDerivAt.comp y (L.toContinuousLinearMap.hasFDerivAt.add_const c)).fderiv
lemma Te.sl {n} {f : Cf (n+1) → ℝ} (h : Te f) (i z) : Te (fun y => f (ins i y z)) ∧ ∀ v y, D v (fun y => f (ins i y z)) y=D (Pi.single i v) f (ins i y z) :=
  h.aff (LinearMap.single ℝ (fun _ => Space) i) (Pi.single_injective (M:=fun _ => Space) i) _ (ins i 0 z) fun y => by
    --> ⊢ ins i y z = (LinearMap.single ℝ (fun x => Space) i) y + ins i 0 z
    funext j; /-> j : Fin (n + 1)  ⊢ ins i y z j = ((LinearMap.single ℝ (fun x => Space) i) y + ins i 0 z) j -/ refine i.succAboveCases ?_ ?_ j <;> simp [ins]
lemma pauli {n} {f : Cf (n+1) → ℝ} (h : Te f) (an : ∀ i j, i≠j → ∀ x, f (x ∘ Equiv.swap i j)= -f x) {g : Space → ℝ} (cg : Continuous g) (lg : MemLp g 2) :
    ∃ N : Fin (n+1) → ℝ, (∀ i, HI (fun z => ip (fun y => f (ins i y z)) g^2) (N i)) ∧ ∑ i, N i≤ ip g g*∫ x, f x^2 := by
  let a (i z) := ip (fun y => f (ins i y z)) g
  have cf := h.c
  --> cf : Continuous f
  have ia (i) : Integrable fun z => a i z^2 := by
    have c : Continuous (a i) := by
      rw [← continuousOn_univ]
      --> ⊢ ContinuousOn (a i) Set.univ
      refine continuousOn_integral_of_compact_support (h.k.image (continuous_apply i)) (Continuous.continuousOn (by unfold Function.uncurry ins; fun_prop)) fun z y _ m => ?_
      --> z : Cf n;  y : Space;  x✝ : z ∈ Set.univ;  m : y ∉ (fun p => p i) '' tsupport f
      --> ⊢ (fun y => f (ins i y z)) y * g y = 0
      simp [image_eq_zero_of_notMem_tsupport (f:=f) (x:=ins i y z) fun k => m ⟨_,k,by simp⟩]
    refine (c.pow 2).integrable_of_hasCompactSupport (.intro (h.k.image (f:=fun x j => x (i.succAbove j)) (by fun_prop)) fun z m => ?_)
    --> z : Cf n;  m : z ∉ (fun x j => x (i.succAbove j)) '' tsupport f  ⊢ (a i ^ 2) z = 0
    have t (y) := image_eq_zero_of_notMem_tsupport (f:=f) (x:=ins i y z) fun k => m ⟨_,k,by simp⟩
    --> t : ∀ (y : Space), f (ins i y z) = 0
    simp [a,ip,t]
  let N (i) := ∫ z, a i z^2
  refine ⟨N,fun i => .of (ia i),?_⟩
  --> ⊢ ∑ i, N i ≤ ip g g * ∫ (x : Cf (n + 1)), f x ^ 2
  let u (i) (x : Cf (n+1)) := g (x i)*a i (Fin.removeNth i x)
  have uu (i) : HI (fun x => u i x*u i x) (ip g g*N i) := by
    have : HI (fun p : Space×Cf n => g p.1*g p.1*a i p.2^2) (ip g g*N i) := ⟨(ipI lg lg).i.mul_prod (ia i),integral_prod_mul (fun y => g y*g y) (a i ·^2)⟩
    exact (this.comp (volume_preserving_piFinSuccAbove (fun _ => Space) i)).cg (fun x => by simp [u]; ring) rfl
  have lu (i) : MemLp (u i) 2 := by
    have : Measurable (a i) := (StronglyMeasurable.integral_prod_right' (f:=fun p : Cf n×Space => f (ins i p.2 p.1)*g p.2) (Continuous.stronglyMeasurable (by unfold ins; fun_prop))).measurable
    exact (memLp_two_iff_integrable_sq (Measurable.aestronglyMeasurable (by unfold u Fin.removeNth; fun_prop))).2 (by simpa only [sq] using (uu i).i)
  have uf (i) : HI (fun x => f x*u i x) (N i) := by
    refine (ipI2 h.l2 (lu i)).cg (fun _ => rfl) (((ipI2 h.l2 (lu i)).sl i).e.symm.trans ?_)
    --> ⊢ ∫ (x : Cf n) (y : Space), f (ins i y x) * u i (ins i y x) = N i
    simp [u,ins,← mul_assoc,integral_mul_const,N,sq]; /-> ⊢ ∫ (x : Cf n), (∫ (a : Space), f (i.insertNth a x) * g a) * a i x = ∫ (z : Cf n), a i z * a i z -/ rfl
  have uo (i j) : HI (fun x => u i x*u j x) (if i=j then ip g g*N i else 0) := by
    split_ifs with e
    --> e : i = j  ⊢ HI (fun x => u i x * u j x) (ip g g * N i)
    · exact e ▸ uu i
    --> e : ¬i = j  ⊢ HI (fun x => u i x * u j x) 0
    refine (ipI2 (lu i) (lu j)).cg (fun _ => rfl) (((ipI2 (lu i) (lu j)).sl j).e.symm.trans (integral_eq_zero_of_ae (ae_of_all _ fun z => ?_)))
    --> z : Cf n  ⊢ (fun x => ∫ (y : Space), u i (ins j y x) * u j (ins j y x)) z = 0 z
    let x := ins j 0 z
    let X (y w : Space) := Function.update (Function.update x j y) i w
    have I : Integrable (fun p : Space×Space => f (X p.1 p.2)*g p.2*g p.1) := by
      refine Continuous.integrable_of_hasCompactSupport (by unfold X; fun_prop) (.intro (h.k.image (f:=fun x => (x j,x i)) (by fun_prop)) fun p m => ?_)
      --> p : Space × Space;  m : p ∉ (fun x => (x j, x i)) '' tsupport f  ⊢ f (X p.1 p.2) * g p.2 * g p.1 = 0
      simp [image_eq_zero_of_notMem_tsupport (f:=f) (x:=X p.1 p.2) fun k => m ⟨_,k,by simp [X,Ne.symm e]⟩]
    have s := integral_integral_swap (f:=fun y w => f (X y w)*g w*g y) I
    --> s : ∫ (x : Space), ∫ (y : Space), f (X x y) * g y * g x ∂volume ∂volume = ∫ (y : Space), ∫ (x : Space), f (X x y) * g y * g x ∂volume ∂volume
    have t (y w) : f (X y w)*g w*g y= -(f (X w y)*g y*g w) := by
      have : X y w=X w y ∘ Equiv.swap i j := by funext k; simp only [X,Function.comp,Function.update_apply,Equiv.swap_apply_def]; /-> k : Fin (n + 1)  ⊢ (if k = i then w else if k = j then y else x k) = if (if k = i then j else if k = j then i else k) = i then y else if (if k = i then j else if k = j then i else k) = j then w else x (if k = i then j else if k = j then i else k) -/ grind
      rw [this,an i j e]; /-> ⊢ -f (X w y) * g w * g y = -(f (X w y) * g y * g w) -/ ring
    conv_rhs at s => enter [2,w,2,y]; rw [t]
    --> s : … = ∫ (w : Space), ∫ (y : Space), -(f (X w y) * g y * g w) ∂volume ∂volume
    simp only [integral_neg,self_eq_neg] at s
    --> s : ∫ (x : Space), ∫ (y : Space), f (X x y) * g y * g x ∂volume ∂volume = 0
    have r (y) : u i (ins j y z)*u j (ins j y z)=g (x i)*a j z*∫ w, f (X y w)*g w*g y := by
      have p : ins j y z i=x i := by obtain ⟨k,rfl⟩ := Fin.exists_succAbove_eq e; /-> k : Fin n;  e : ¬j.succAbove k = j  ⊢ ins j y z (j.succAbove k) = x (j.succAbove k) -/ simp [x]
      have q : a i (Fin.removeNth i (ins j y z))=∫ w, f (X y w)*g w := by simp [a,ip,ins,X,x]
      simp only [u,p,q,integral_mul_const]; simp [ins]; /-> ⊢ (g (x i) * ∫ (w : Space), f (X y w) * g w) * (g y * a j z) = g (x i) * a j z * ((∫ (w : Space), f (X y w) * g w) * g y) -/ ring
    simp only [r,integral_const_mul,s,mul_zero,Pi.zero_apply]
  have S : HI (fun x => f x^2) _ := .of h.l2.integrable_sq
  --> S : HI (fun x => f x ^ 2) (∫ (x : Cf (n + 1)), f x ^ 2)
  have q (c : ℝ) : 0≤(∫ x, f x^2)*(c*c)+2*(∑ i, N i)*c+ip g g*∑ i, N i := by
    have := (((S.mul (c^2)).add ((HI.sum univ fun i _ => uf i).mul (2*c))).add (HI.sum univ fun i _ => HI.sum univ fun j _ => uo i j)).nn fun x => by
      --> x : Cf (n + 1)  ⊢ 0 ≤ c ^ 2 * f x ^ 2 + 2 * c * ∑ i, f x * u i x + ∑ i, ∑ i_1, u i x * u i_1 x
      simp only [← mul_sum,← sum_mul]; /-> ⊢ 0 ≤ c ^ 2 * f x ^ 2 + 2 * c * (f x * ∑ i, u i x) + (∑ i, u i x) * ∑ i, u i x -/ linarith [sq_nonneg (c*f x+∑ i, u i x)]
    --> this : 0 ≤ (c ^ 2 * ∫ (x : Cf (n + 1)), f x ^ 2) + 2 * c * ∑ i, N i + ∑ i, ∑ i_1, if i = i_1 then ip g g * N i else 0
    simp [← mul_sum] at this; /-> this : 0 ≤ (c ^ 2 * ∫ (x : Cf (n + 1)), f x ^ 2) + 2 * c * ∑ i, N i + ip g g * ∑ i, N i -/ linarith
  have d := discrim_le_zero q
  --> d : discrim (∫ (x : Cf (n + 1)), f x ^ 2) (2 * ∑ i, N i) (ip g g * ∑ i, N i) ≤ 0
  have p := mul_nonneg ((ipI lg lg).nn fun _ => mul_self_nonneg _) (S.nn fun _ => sq_nonneg _)
  --> p : 0 ≤ ip g g * ∫ (x : Cf (n + 1)), f x ^ 2
  unfold discrim at d
  --> d : (2 * ∑ i, N i) ^ 2 - (4 * ∫ (x : Cf (n + 1)), f x ^ 2) * (ip g g * ∑ i, N i) ≤ 0
  by_contra! c
  --> c : ip g g * ∫ (x : Cf (n + 1)), f x ^ 2 < ∑ i, N i  ⊢ False
  linarith [mul_pos (p.trans_lt c) (sub_pos.2 c)]
def Kn {n} (f : Cf n → ℝ) (i : Fin n) (x : Cf n) := ∑ k, D (Pi.single i (ev k)) f x^2
lemma KnI {n} {f : Cf n → ℝ} (h : Te f) (i) : Integrable (Kn f i) := integrable_finset_sum _ fun k _ => (h.d _).l2.integrable_sq
def Ok {n} (V : Cf n → ℝ) := ∀ f : Cf n → ℝ, Te f → Integrable fun x => V x*f x^2
section
variable {n : ℕ} {V W : Cf n → ℝ}
lemma Ok.c (h : Continuous V) : Ok V := fun _ k => (k.i2 h).i
lemma Ok.add (h : Ok V) (k : Ok W) : Ok fun x => V x+W x := fun f t => by simp only [add_mul]; /-> ⊢ Integrable (fun x => V x * f x ^ 2 + W x * f x ^ 2) volume -/ exact (h f t).add (k f t)
lemma Ok.sub (h : Ok V) (k : Ok W) : Ok fun x => V x-W x := fun f t => by simp only [sub_mul]; /-> ⊢ Integrable (fun x => V x * f x ^ 2 - W x * f x ^ 2) volume -/ exact (h f t).sub (k f t)
lemma Ok.sum {ι} (s : Finset ι) {V : ι → Cf n → ℝ} (h : ∀ i∈s, Ok (V i)) : Ok fun x => ∑ i∈s, V i x := fun f t => by
  --> ⊢ Integrable (fun x => (fun x => ∑ i ∈ s, V i x) x * f x ^ 2) volume
  simp only [sum_mul]; /-> ⊢ Integrable (fun x => ∑ i ∈ s, V i x * f x ^ 2) volume -/ exact integrable_finset_sum _ fun i m => h i m f t
lemma Ok.one (z : ℝ) (i : Fin n) (c : Space) : Ok fun x => z/‖x i-c‖ := fun f h => by
  --> ⊢ Integrable (fun x => (fun x => z / ‖x i - c‖) x * f x ^ 2) volume
  simpa only [div_eq_mul_inv,mul_assoc] using (coulI h (fun x => x i-c) (by fun_prop) (fun k => Pi.single i (ev k)) (by intros; simp; abel)).const_mul z
lemma Ok.two (z : ℝ) {i j : Fin n} (e : j≠i) : Ok fun x => z/‖x i-x j‖ := fun f h => by
  --> ⊢ Integrable (fun x => (fun x => z / ‖x i - x j‖) x * f x ^ 2) volume
  simpa only [div_eq_mul_inv,mul_assoc] using (coulI h (fun x => x i-x j) (by fun_prop) (fun k => Pi.single i (ev k)) (by intros; simp [e]; abel)).const_mul z
end
lemma split2 {ι κ : Type} [Fintype ι] [Fintype κ] [DecidableEq κ] (σ : ι → κ) [Fintype {k // ¬ ∃ i, σ i=k}] (h : σ.Injective) :
    ∃ e : ((ι → Space) × ({k // ¬ ∃ i, σ i=k} → Space)) ≃ᵐ (κ → Space), MeasurePreserving e ∧
      (∀ p i, e p (σ i)=p.1 i) ∧ ∀ p k, e p k.1=p.2 k := by convert split σ h

end
section
lemma Okw {n} (i : Fin n) {C : Cf n → Space} (c : Continuous C) (h : Ok fun x => 6/‖x i-C x‖) : Ok fun x => ww (C x) (x i) :=
  (((Ok.one 5 i B1).sub (.c (by fun_prop))).add ((Ok.one 5 i B2).sub (.c (by fun_prop)))).add (h.sub (.c (by fun_prop)))
lemma block (F : Facts) (C) {f : Cf 8 → ℝ} (h : Te f) (an : ∀ i j, i≠j → ∀ x, f (x ∘ Equiv.swap i j)= -f x) :
    0≤∫ x, (∑ i, (2⁻¹*Kn f i x-ww C (x i)*f x^2)+KC C*f x^2) := by
  obtain ⟨k,ι,_,g,a,b,c⟩ := oneB F C
  --> k : ℝ;  ι : Type;  w✝ : Fintype ι;  g : ι → Space → ℝ
  --> a : ∀ (i : ι), Continuous (g i) ∧ MemLp (g i) 2 volume;  b : 8 * k + ∑ i, ip (g i) (g i) ≤ KC C
  --> c : ∀ (f : Space → ℝ), Te f → 0 ≤ (∫ (x : Space), ob k C f x) + ∑ i, ip f (g i) ^ 2
  choose N n1 n2 using fun j => pauli h an (a j).1 (a j).2
  --> N : ι → Fin (7 + 1) → ℝ
  --> n1 : ∀ (j : ι) (i : Fin (7 + 1)), HI (fun z => ip (fun y => f (ins i y z)) (g j) ^ 2) (N j i)
  --> n2 : ∀ (j : ι), ∑ i, N j i ≤ ip (g j) (g j) * ∫ (x : Cf (7 + 1)), f x ^ 2
  have S : HI (fun x => f x^2) _ := .of h.l2.integrable_sq
  --> S : HI (fun x => f x ^ 2) (∫ (x : Cf 8), f x ^ 2)
  have I (i) : HI (fun x => 2⁻¹*Kn f i x-ww C (x i)*f x^2) _ := .of (((KnI h i).const_mul _).sub (Okw i continuous_const (.one _ _ _) f h))
  --> I : ∀ (i : Fin 8), HI (fun x => 2⁻¹ * Kn f i x - ww C (x i) * f x ^ 2) (∫ (x : Cf 8), 2⁻¹ * Kn f i x - ww C (x i) * f x ^ 2)
  have t (i) := ((((I i).add (S.mul k)).sl i).add (HI.sum univ fun j _ => n1 j i)).nn fun z => by
    --> i : Fin 8;  z : Cf 7
    --> ⊢ 0 ≤ (∫ (y : Space), 2⁻¹ * Kn f i (ins i y z) - ww C (ins i y z i) * f (ins i y z) ^ 2 + k * f (ins i y z) ^ 2) + ∑ i_1, ip (fun y => f (ins i y z)) (g i_1) ^ 2
    refine (c _ (h.sl i z).1).trans_eq ?_
    --> ⊢ (∫ (x : Space), ob k C (fun y => f (ins i y z)) x) + … = (∫ (y : Space), 2⁻¹ * Kn f i (ins i y z) - ww C (ins i y z i) * f (ins i y z) ^ 2 + k * f (ins i y z) ^ 2) + ∑ i_1, ip (fun y => f (ins i y z)) (g i_1) ^ 2
    congr 2; ext y; simp only [ob,(h.sl i z).2,Kn]; simp only [ins,Fin.insertNth_apply_same]; /-> y : Space  ⊢ 2⁻¹ * ∑ x, D (Pi.single i (ev x)) f (i.insertNth y z) ^ 2 + (k - ww C y) * f (i.insertNth y z) ^ 2 = 2⁻¹ * ∑ x, D (Pi.single i (ev x)) f (i.insertNth y z) ^ 2 - ww C y * f (i.insertNth y z) ^ 2 + k * f (i.insertNth y z) ^ 2 -/ ring
  --> t : ∀ (i : Fin 8), 0 ≤ ((∫ (x : Cf 8), 2⁻¹ * Kn f i x - ww C (x i) * f x ^ 2) + k * ∫ (x : Cf 8), f x ^ 2) + ∑ i_1, N i_1 i
  rw [((HI.sum univ fun i _ => I i).add (S.mul _)).e]
  --> ⊢ 0 ≤ (∑ i, ∫ (x : Cf 8), 2⁻¹ * Kn f i x - ww C (x i) * f x ^ 2) + KC C * ∫ (x : Cf 8), f x ^ 2
  have u := sum_nonneg (s:=univ) fun i _ => t i
  --> u : 0 ≤ ∑ i, (((∫ (x : Cf 8), 2⁻¹ * Kn f i x - ww C (x i) * f x ^ 2) + k * ∫ (x : Cf 8), f x ^ 2) + ∑ i_1, N i_1 i)
  have v := sum_le_sum (s:=univ) fun j _ => n2 j
  --> v : ∑ i, ∑ i_1, N i i_1 ≤ ∑ i, ip (g i) (g i) * ∫ (x : Cf (7 + 1)), f x ^ 2
  rw [sum_comm,← sum_mul] at v
  --> v : ∑ y, ∑ x, N x y ≤ (∑ i, ip (g i) (g i)) * ∫ (x : Cf (7 + 1)), f x ^ 2
  simp only [sum_add_distrib,sum_const,card_univ,Fintype.card_fin,nsmul_eq_mul] at u
  --> u : 0 ≤ (∑ x, ∫ (x_1 : Cf 8), 2⁻¹ * Kn f x x_1 - ww C (x_1 x) * f x_1 ^ 2) + ↑8 * (k * ∫ (x : Cf 8), f x ^ 2) + ∑ x, ∑ i, N i x
  push_cast at u
  --> u : 0 ≤ … + 8 * (k * ∫ (x : Cf 8), f x ^ 2) + ∑ x, ∑ i, N i x
  linarith [mul_le_mul_of_nonneg_right b (S.nn fun _ => sq_nonneg _)]
lemma block2 (F : Facts) {f : Cf 22 → ℝ} (h : Te f) (σ : Fin 8 → Fin 22) (inj : Function.Injective σ) (p) (hp : ¬∃ i, σ i=p)
    (an : ∀ i j, i≠j → ∀ x, f (x ∘ Equiv.swap (σ i) (σ j))= -f x) :
    ∃ a, 0≤a ∧ HI (fun x => ∑ i, (2⁻¹*Kn f (σ i) x-ww (x p) (x (σ i))*f x^2)+KC (x p)*f x^2) a := by
  have cp : Continuous ph := (continuous_const.div (by fun_prop) fun x => by positivity).sub (gsc 5)
  have I : HI (fun x => ∑ i, (2⁻¹*Kn f (σ i) x-ww (x p) (x (σ i))*f x^2)+KC (x p)*f x^2) _ := .of <|
    (integrable_finset_sum _ fun i _ => ((KnI h _).const_mul _).sub (Okw (σ i) (continuous_apply p) (.two _ fun e => hp ⟨i,e.symm⟩) f h)).add (Ok.c (by unfold KC; fun_prop) f h)
  --> I : HI (fun x => ∑ i, (2⁻¹ * Kn f (σ i) x - ww (x p) (x (σ i)) * f x ^ 2) + KC (x p) * f x ^ 2) (∫ (x : Cf 22), ∑ i, (2⁻¹ * Kn f (σ i) x - ww (x p) (x (σ i)) * f x ^ 2) + KC (x p) * f x ^ 2)
  refine ⟨_,?_,I⟩
  --> ⊢ 0 ≤ ∫ (x : Cf 22), ∑ i, (2⁻¹ * Kn f (σ i) x - ww (x p) (x (σ i)) * f x ^ 2) + KC (x p) * f x ^ 2
  obtain ⟨e,m,a,b⟩ := split2 σ inj
  --> e : (Fin 8 → Space) × ({ k // ¬∃ i, σ i = k } → Space) ≃ᵐ (Fin 22 → Space)
  --> m : MeasurePreserving (⇑e) volume volume
  --> a : ∀ (p : (Fin 8 → Space) × ({ k // ¬∃ i, σ i = k } → Space)) (i : Fin 8), e p (σ i) = p.1 i
  --> b : ∀ (p : (Fin 8 → Space) × ({ k // ¬∃ i, σ i = k } → Space)) (k : { k // ¬∃ i, σ i = k }), e p ↑k = p.2 k
  have J := I.comp m
  --> J : HI (fun y => ∑ i, (2⁻¹ * Kn f (σ i) (e y) - ww (e y p) (e y (σ i)) * f (e y) ^ 2) + KC (e y p) * f (e y) ^ 2) (∫ (x : Cf 22), ∑ i, (2⁻¹ * Kn f (σ i) x - ww (x p) (x (σ i)) * f x ^ 2) + KC (x p) * f x ^ 2)
  refine le_of_le_of_eq (integral_nonneg fun z => ?_) ((integral_prod_symm _ J.i).symm.trans J.e)
  --> z : { k // ¬∃ i, σ i = k } → Space
  --> ⊢ 0 z ≤ ∫ (x : Fin 8 → Space), ∑ i, (2⁻¹ * Kn f (σ i) (e (x, z)) - ww (e (x, z) p) (e (x, z) (σ i)) * f (e (x, z)) ^ 2) + KC (e (x, z) p) * f (e (x, z)) ^ 2
  have b' (y k) (h : ¬∃ i, σ i=k) : e (y,z) k=z ⟨k,h⟩ := b _ ⟨k,h⟩
  have X {u v : Cf 22} (h : ∀ i, u (σ i)=v (σ i)) (l : ∀ k, (¬∃ i, σ i=k) → u k=v k) : u=v := funext fun k => by
    --> u v : Cf 22;  h : ∀ (i : Fin 8), u (σ i) = v (σ i);  l : ∀ (k : Fin 22), (¬∃ i, σ i = k) → u k = v k
    --> k : Fin 22  ⊢ u k = v k
    by_cases c : ∃ i, σ i=k
    --> c : ∃ i, σ i = k
    · obtain ⟨i,rfl⟩ := c; /-> i : Fin 8  ⊢ u (σ i) = v (σ i) -/ exact h i
    --> c : ¬∃ i, σ i = k
    · exact l k c
  let L : Cf 8 →ₗ[ℝ] Cf 22 := ∑ i, LinearMap.single ℝ (fun _ => Space) (σ i) ∘ₗ LinearMap.proj i
  have l1 (y i) : L y (σ i)=y i := by simp [L,Pi.single_apply,inj.eq_iff]
  have ne {k} (h : ¬∃ i, σ i=k) (i) : k≠σ i := fun e => h ⟨i,e.symm⟩
  have l2 (y k) (h : ¬∃ i, σ i=k) : L y k=0 := by simp [L,ne h]
  obtain ⟨t,d⟩ := h.aff L (fun x y e => funext fun i => by rw [← l1 x,e,l1]) (fun y => e (y,z)) (e (0,z)) fun y => X (by simp [a,l1]) fun k h => by simp [b' _ k h,l2 _ k h]
  --> t : Te fun y => f (e (y, z))
  --> d : ∀ (v y : Cf 8), D v (fun y => f (e (y, z))) y = D (L v) f (e (y, z))
  have l3 (i v) : L (Pi.single i v)=Pi.single (σ i) v := X (by simp [l1,Pi.single_apply,inj.eq_iff]) fun k h => by simp [l2 _ k h,ne h]
  have := block F (z ⟨p,hp⟩) t fun i j n y => by
    --> i j : Fin 8;  n : i ≠ j;  y : Fin 8 → Space  ⊢ f (e (y ∘ ⇑(Equiv.swap i j), z)) = -f (e (y, z))
    rw [← an i j n]; congr 1
    --> ⊢ e (y ∘ ⇑(Equiv.swap i j), z) = e (y, z) ∘ ⇑(Equiv.swap (σ i) (σ j))
    exact X (by simp [inj.swap_apply,a]) fun k h => by simp [Equiv.swap_apply_def,ne h,b' _ k h]
  --> this : 0 ≤ ∫ (x : Cf 8), ∑ i, (2⁻¹ * Kn (fun y => f (e (y, z))) i x - ww (z ⟨p, hp⟩) (x i) * f (e (x, z)) ^ 2) + KC (z ⟨p, hp⟩) * f (e (x, z)) ^ 2
  simpa only [Kn,d,l3,a,b' _ p hp,Pi.zero_apply] using this
lemma potE (x : Cf 22) : particles.potential x=∑ i : Fin 22, (∑ j∈Iio i, chg i*chg j/‖x i-x j‖+(chg i*5/‖x i-B1‖+chg i*5/‖x i-B2‖))+25/DD := by
  have c (i : Fin 22) : (![-1,-1,-1,-1,-1,-1,-1,-1,-1,-1,-1,-1,-1,-1,-1,-1,1,1,1,1,1,1] i:ℝ)=chg i := by fin_cases i <;> rfl
  simp only [particles,moving,c,← BB]
  --> ⊢ ∑ x_1, (∑ x_2 < x_1, chg ↑x_1 * chg ↑x_2 / ‖x x_1 - x x_2‖ + (List.map (fun n => chg ↑x_1 * n.1 / ‖x x_1 - n.2‖) nuclei).sum) + nuclearRepulsion nuclei = … + 25 / ‖B1 - B2‖
  simp [nuclei,nuclearRepulsion,B1,B2]; /-> ⊢ 5 * 5 / ‖!₂[4e-3, 0, 2.831] - !₂[-4e-3, 0, -2.763]‖ = 25 / ‖!₂[4e-3, 0, 2.831] - !₂[-4e-3, 0, -2.763]‖ -/ norm_num
lemma kinE (f : Cf 22 → ℝ) (x) : kinetic particles.mass f x=∑ i : Fin 22, (2*mas i)⁻¹*Kn f i x := by
  have c (i : Fin 22) : particles.mass i=mas i := by fin_cases i <;> rfl
  simp only [kinetic,c,Kn,mul_sum,div_eq_inv_mul]; /-> ⊢ ∑ x_1, ∑ x_2, (2 * mas ↑x_1)⁻¹ * (fderiv ℝ f x) (Pi.single x_1 (EuclideanSpace.single x_2 1)) ^ 2 = ∑ i, ∑ i_1, (2 * mas ↑i)⁻¹ * D (Pi.single i (ev i_1)) f x ^ 2 -/ rfl
lemma allE (f : Cf 22 → ℝ) : particles.Allowed f ↔ ∀ i j : Fin 22, i≠j → lab i=lab j → ∀ x, f (x ∘ Equiv.swap i j)= -f x := by
  have c : ∀ i : Fin 22, ![0,0,0,0,0,0,0,0,1,1,1,1,1,1,1,1,2,2,2,3,3,3] i=lab i := by decide
  simp only [particles,moving,c,List.not_mem_nil,if_false]
lemma potO : Ok particles.potential := by
  rw [funext potE]
  --> ⊢ Ok fun x => ∑ i, (∑ j < i, chg ↑i * chg ↑j / ‖x i - x j‖ + (chg ↑i * 5 / ‖x i - B1‖ + chg ↑i * 5 / ‖x i - B2‖)) + 25 / DD
  exact (Ok.sum _ fun i _ => (Ok.sum _ fun j h => .two _ (mem_Iio.1 h).ne).add ((Ok.one _ _ _).add (.one _ _ _))).add (.c continuous_const)
lemma tri {n} (W : Fin n → Fin n → ℝ) (s : ∀ i j, W i j=W j i) : ∑ i, ∑ j, W i j=∑ i, W i i+2*∑ i, ∑ j∈Iio i, W i j := by
  have t (i j) : W i j=(if i=j then W i j else 0)+((if j∈Iio i then W i j else 0)+if i∈Iio j then W j i else 0) := by
    simp only [mem_Iio]; grind
  conv_lhs => enter [2,i,2,j]; rw [t]
  simp only [sum_add_distrib]
  rw [sum_comm (f:=fun i j => if i∈Iio j then W j i else 0)]
  simp only [sum_ite_mem,univ_inter,sum_ite_eq,mem_univ,if_true,two_mul]
def ft (a : ℕ) (c x : Space) := ∑ k∈range 14, fw a k*G (fa k) c x
lemma ftI (F : Facts) {a b} (ha : a<3) (hb : b<3) (c d) : HI (fun x => ft a c x*ft b d x) (gs (3*a+b) ‖c-d‖) := by
  refine (HI.bil (range 14) (range 14) (fw a) (fw b) fun i p j q => GGi (add_pos (F.1 i (mem_range.1 p)).1 (F.1 j (mem_range.1 q)).1) c d).cg (fun _ => rfl) ?_
  --> ⊢ ∑ i ∈ range 14, ∑ j ∈ range 14, fw a i * fw b j * (rexp (-(fa i * fa j / (fa i + fa j)) * ‖c - d‖ ^ 2) * gn (fa i + fa j)) = gs (3 * a + b) ‖c - d‖
  simp only [gs,gl,gc,gx,show 3*a+b<9 by omega,if_true,show (3*a+b)/3=a by omega,show (3*a+b)%3=b by omega]
  --> ⊢ … = ∑ x ∈ range 196, fw a (x / 14) * fw b (x % 14) * gn (fa (x / 14) + fa (x % 14)) * rexp (-(fa (x / 14) * fa (x % 14) / (fa (x / 14) + fa (x % 14))) * ‖c - d‖ ^ 2)
  rw [← sum_product']; symm
  --> ⊢ … = ∑ x ∈ range 14 ×ˢ range 14, fw a x.1 * fw b x.2 * (rexp (-(fa x.1 * fa x.2 / (fa x.1 + fa x.2)) * ‖c - d‖ ^ 2) * gn (fa x.1 + fa x.2))
  refine sum_nbij' (fun k => (k/14,k%14)) (fun p => 14*p.1+p.2) ?_ ?_ ?_ ?_ (fun k _ => by ring) <;> simp only [mem_product,mem_range,Prod.ext_iff] <;> intros <;> omega
lemma onsager (F : Facts) (x : Cf 22) (h : ∀ i j, i≠j → 0<‖x i-x j‖) (h1 : ∀ i, 0<‖x i-B1‖) (h2 : ∀ i, 0<‖x i-B2‖) :
    25/DD-gs 8 0-gs 8 DD+∑ i : Fin 22, ((if i.1<16 then -vB ‖x i-B1‖-vB ‖x i-B2‖-gs 0 0/2 else ph ‖x i-B1‖+ph ‖x i-B2‖-gs 4 0/2)-
      ∑ j∈Iio i, if j.1<16 ∧ 16≤ i.1 then vC ‖x j-x i‖/6 else zz 2)≤particles.potential x := by
  let t (i : Fin 22) := if i.1<16 then 0 else 1
  have t3 (i) : t i<3 := by unfold t; /-> ⊢ (if ↑i < 16 then 0 else 1) < 3 -/ split_ifs <;> omega
  have z : 2<3 := by simp
  let W (i j : Fin 22) := chg i*chg j*gs (3*t j+t i) ‖x j-x i‖
  have s (i j) : W i j=W j i := by simp only [W,← (ftI F (t3 _) (t3 _) _ _).e]; /-> ⊢ chg ↑i * chg ↑j * ∫ (x_1 : Space), ft (t j) (x j) x_1 * ft (t i) (x i) x_1 = chg ↑j * chg ↑i * ∫ (x_1 : Space), ft (t i) (x i) x_1 * ft (t j) (x j) x_1 -/ simp only [mul_comm]
  have A : HI (fun y => (∑ i : Fin 22, chg i*ft (t i) (x i) y)^2) (∑ i, ∑ j, W i j) :=
    (HI.bil univ univ (fun i : Fin 22 => chg i) (fun i : Fin 22 => chg i) fun i _ j _ => ftI F (t3 i) (t3 j) (x i) (x j)).cg (fun _ => (sq _).symm)
      (sum_congr rfl fun i _ => sum_congr rfl fun j _ => by rw [s]; simp only [W]; /-> i : Fin 22;  x✝¹ : i ∈ univ;  j : Fin 22;  x✝ : j ∈ univ  ⊢ chg ↑i * chg ↑j * gs (3 * t i + t j) ‖x i - x j‖ = chg ↑j * chg ↑i * gs (3 * t i + t j) ‖x i - x j‖ -/ ring)
  have B (c) := HI.sum univ fun i _ => (ftI F (t3 i) z (x i) c).mul (chg i)
  --> B : ∀ (c : Space), HI (fun x_1 => ∑ i, chg ↑i * (ft (t i) (x i) x_1 * ft 2 c x_1)) (∑ i, chg ↑i * gs (3 * t i + 2) ‖x i - c‖)
  have P := ((A.add ((((B B1).add (B B2)).add (ftI F z z B1 B2)).mul 2)).add ((ftI F z z B1 B1).add (ftI F z z B2 B2))).nn fun y => by
    --> y : Space
    --> ⊢ 0 ≤ (∑ i, chg ↑i * ft (t i) (x i) y) ^ 2 + 2 * (∑ i, chg ↑i * (ft (t i) (x i) y * ft 2 B1 y) + ∑ i, chg ↑i * (ft (t i) (x i) y * ft 2 B2 y) + ft 2 B1 y * ft 2 B2 y) + (ft 2 B1 y * ft 2 B1 y + ft 2 B2 y * ft 2 B2 y)
    simp only [← mul_assoc,← sum_mul]; /-> ⊢ 0 ≤ … + 2 * ((∑ i, chg ↑i * ft (t i) (x i) y) * ft 2 B1 y + (∑ i, chg ↑i * ft (t i) (x i) y) * ft 2 B2 y + ft 2 B1 y * ft 2 B2 y) + … -/ linarith [sq_nonneg (∑ i : Fin 22, chg i*ft (t i) (x i) y+ft 2 B1 y+ft 2 B2 y)]
  --> P : 0 ≤ ∑ i, ∑ j, W i j + 2 * (∑ i, chg ↑i * gs (3 * t i + 2) ‖x i - B1‖ + ∑ i, chg ↑i * gs (3 * t i + 2) ‖x i - B2‖ + gs (3 * 2 + 2) ‖B1 - B2‖) + (gs (3 * 2 + 2) ‖B1 - B1‖ + gs (3 * 2 + 2) ‖B2 - B2‖)
  rw [tri W s,BB] at P
  --> P : 0 ≤ ∑ i, W i i + 2 * ∑ i, ∑ j < i, W i j + 2 * (… + gs (3 * 2 + 2) DD) + …
  simp only [sub_self,norm_zero,Nat.reduceMul,Nat.reduceAdd] at P
  --> P : 0 ≤ … + 2 * (… + gs 8 DD) + (gs 8 0 + gs 8 0)
  have a (i j : Fin 22) (m : j∈Iio i) : W i j-(if j.1<16 ∧ 16≤ i.1 then vC ‖x j-x i‖/6 else zz 2)≤chg i*chg j/‖x i-x j‖ := by
    rw [mem_Iio] at m
    --> m : j < i
    obtain ⟨u,v,-⟩ := kern F (h j i m.ne)
    --> u : gs 0 ‖x j - x i‖ ≤ ‖x j - x i‖⁻¹ + zz 2;  v : gs 4 ‖x j - x i‖ ≤ ‖x j - x i‖⁻¹ + zz 2
    rw [norm_sub_rev (x i)]; simp only [W,t,chg,vC,div_eq_mul_inv]
    --> ⊢ (((if ↑i < 16 then -1 else 1) * if ↑j < 16 then -1 else 1) * gs ((3 * if ↑j < 16 then 0 else 1) + if ↑i < 16 then 0 else 1) ‖x j - x i‖ - if ↑j < 16 ∧ 16 ≤ ↑i then (6 * ‖x j - x i‖⁻¹ - 6 * gs 1 ‖x j - x i‖) * 6⁻¹ else zz 2) ≤ ((if ↑i < 16 then -1 else 1) * if ↑j < 16 then -1 else 1) * ‖x j - x i‖⁻¹
    split_ifs <;> first | omega | (simp only [Nat.reduceMul,Nat.reduceAdd]; linarith only [u,v])
  have p {r : ℝ} (h : 0<r) : ph r≤5/r-gs 5 r := by unfold ph; gcongr; /-> ⊢ r ≤ max r 26e-4 -/ simp
  have b (i : Fin 22) : (if i.1<16 then -vB ‖x i-B1‖-vB ‖x i-B2‖-gs 0 0/2 else ph ‖x i-B1‖+ph ‖x i-B2‖-gs 4 0/2)+W i i/2+chg i*gs (3*t i+2) ‖x i-B1‖+chg i*gs (3*t i+2) ‖x i-B2‖≤chg i*5/‖x i-B1‖+chg i*5/‖x i-B2‖ := by
    simp only [W,t,chg,vB]; split_ifs <;> norm_num [neg_div] <;> linarith only [p (h1 i),p (h2 i)]
  have a := sum_le_sum (s:=univ) fun i _ => sum_le_sum (a i)
  --> a : ∑ i, ∑ i_1 < i, (W i i_1 - if ↑i_1 < 16 ∧ 16 ≤ ↑i then vC ‖x i_1 - x i‖ / 6 else zz 2) ≤ ∑ i, ∑ i_1 < i, chg ↑i * chg ↑i_1 / ‖x i - x i_1‖
  have b := sum_le_sum (s:=univ) fun i _ => b i
  --> b : ∑ i, (… + …) ≤ ∑ i, (chg ↑i * 5 / ‖x i - B1‖ + chg ↑i * 5 / ‖x i - B2‖)
  simp only [potE,sum_add_distrib,sum_sub_distrib,← sum_div] at a b ⊢
  --> a : (∑ x, ∑ x_1 < x, W x x_1 - ∑ x_1, ∑ x_2 < x_1, if ↑x_2 < 16 ∧ 16 ≤ ↑x_1 then vC ‖x x_2 - x x_1‖ / 6 else zz 2) ≤ …
  --> b : (∑ x_1, if ↑x_1 < 16 then -vB ‖x x_1 - B1‖ - vB ‖x x_1 - B2‖ - gs 0 0 / 2 else ph ‖x x_1 - B1‖ + ph ‖x x_1 - B2‖ - gs 4 0 / 2) + (∑ i, W i i) / 2 + ∑ x_1, chg ↑x_1 * gs (3 * t x_1 + 2) ‖x x_1 - B1‖ + ∑ x_1, chg ↑x_1 * gs (3 * t x_1 + 2) ‖x x_1 - B2‖ ≤ ∑ x_1, chg ↑x_1 * 5 / ‖x x_1 - B1‖ + ∑ x_1, chg ↑x_1 * 5 / ‖x x_1 - B2‖
  --> ⊢ 25 / DD - gs 8 0 - gs 8 DD + ((∑ x_1, if ↑x_1 < 16 then -vB ‖x x_1 - B1‖ - vB ‖x x_1 - B2‖ - gs 0 0 / 2 else ph ‖x x_1 - B1‖ + ph ‖x x_1 - B2‖ - gs 4 0 / 2) - ∑ x_1, ∑ j < x_1, if ↑j < 16 ∧ 16 ≤ ↑x_1 then vC ‖x j - x x_1‖ / 6 else zz 2) ≤ ∑ x_1, ∑ j < x_1, chg ↑x_1 * chg ↑j / ‖x x_1 - x j‖ + (∑ x_1, chg ↑x_1 * 5 / ‖x x_1 - B1‖ + ∑ x_1, chg ↑x_1 * 5 / ‖x x_1 - B2‖) + 25 / DD
  linarith only [a,b,P]
lemma aeN {n} (i : Fin (n+1)) (c : Cf (n+1) → Space) (cc : Continuous c) (h : ∀ y z, c (ins i y z)=c (ins i 0 z)) : ∀ᵐ x : Cf (n+1), 0<‖x i-c x‖ := by
  have : ∀ᵐ p : Cf n×Space, p.2≠c (ins i 0 p.1) :=
    (Measure.ae_prod_iff_ae_ae (isOpen_ne_fun (by fun_prop) (by unfold ins; fun_prop)).measurableSet).2 (ae_of_all _ fun z => Measure.ae_ne volume (c (ins i 0 z)))
  filter_upwards [(Measure.measurePreserving_swap.comp (volume_preserving_piFinSuccAbove (fun _ => Space) i)).quasiMeasurePreserving.ae this] with x a
  --> x : Cf (n + 1)
  --> a : ((Prod.swap ∘ ⇑(MeasurableEquiv.piFinSuccAbove (fun x => Space) i)) x).2 ≠ c (ins i 0 ((Prod.swap ∘ ⇑(MeasurableEquiv.piFinSuccAbove (fun x => Space) i)) x).1)
  rw [← h (x i)] at a
  --> a : … ≠ c (ins i (x i) …)
  simpa [ins,sub_eq_zero] using a
lemma lower (F : Facts) (f) (s : particles.IsState f) : LL≤particles.energy f := by
  have h : Te f := ⟨s.1,s.2.1⟩
  let σ (a : Fin 2) (i : Fin 8) : Fin 22 := ⟨8*a+i,by omega⟩
  have inj : ∀ a, Function.Injective (σ a) := by decide
  have l : ∀ a i j, lab (σ a i)=lab (σ a j) := by decide
  choose A p I using fun a (p : Fin 6) => block2 F h (σ a) (inj a) ⟨16+p,by omega⟩ (by simp only [σ,Fin.mk.injEq]; omega) fun i j n => (allE f).1 s.2.2.1 _ _ ((inj a).ne n) (l a i j)
  --> A : Fin 2 → Fin 6 → ℝ;  p : ∀ (a : Fin 2) (p : Fin 6), 0 ≤ A a p
  --> I : ∀ (a : Fin 2) (p : Fin 6), HI (fun x => ∑ i, (2⁻¹ * Kn f (σ a i) x - ww (x ⟨16 + ↑p, ⋯⟩) (x (σ a i)) * f x ^ 2) + KC (x ⟨16 + ↑p, ⋯⟩) * f x ^ 2) (A a p)
  have S : HI (fun x => f x^2) 1 := ⟨h.l2.integrable_sq,s.2.2.2⟩
  have E : HI (fun x => kinetic particles.mass f x+particles.potential x*f x^2) (particles.energy f) := .of (by
    --> ⊢ Integrable (fun x => kinetic particles.mass f x + particles.potential x * f x ^ 2) volume
    simp only [kinE]; /-> ⊢ Integrable (fun x => ∑ i, (2 * mas ↑i)⁻¹ * Kn f i x + particles.potential x * f x ^ 2) volume -/ exact (integrable_finset_sum _ fun i _ => (KnI h i).const_mul _).add (potO f h))
  refine le_trans ?_ (((HI.sum univ fun a _ => HI.sum univ fun p _ => I a p).mul 6⁻¹ |>.add (S.mul LL)).ale E ?_)
  --> ⊢ LL ≤ 6⁻¹ * ∑ i, ∑ i_1, A i i_1 + LL * 1
  · linarith [sum_nonneg (s:=univ) fun a _ => sum_nonneg (s:=univ) fun b _ => p a b]
  --> ⊢ ∀ᵐ (x : Cf 22), 6⁻¹ * ∑ i, ∑ i_1, (∑ i_2, (2⁻¹ * Kn f (σ i i_2) x - ww (x ⟨16 + ↑i_1, ⋯⟩) (x (σ i i_2)) * f x ^ 2) + KC (x ⟨16 + ↑i_1, ⋯⟩) * f x ^ 2) + LL * f x ^ 2 ≤ kinetic particles.mass f x + particles.potential x * f x ^ 2
  have n (c : Space) := ae_all_iff.2 fun i : Fin 22 => aeN i (fun _ => c) continuous_const fun _ _ => rfl
  --> n : ∀ (c : Space), ∀ᵐ (a : Cf (21 + 1)), ∀ (i : Fin 22), 0 < ‖a i - c‖
  have m : ∀ᵐ x : Cf 22, ∀ i j, i≠j → 0<‖x i-x j‖ := by
    simp only [ae_all_iff]; intro i j e
    --> i j : Fin 22;  e : i ≠ j  ⊢ ∀ᵐ (a : Cf 22), 0 < ‖a i - a j‖
    obtain ⟨k,rfl⟩ := Fin.exists_succAbove_eq e.symm
    --> k : Fin 21;  e : i ≠ i.succAbove k  ⊢ ∀ᵐ (a : Cf 22), 0 < ‖a i - a (i.succAbove k)‖
    exact aeN i _ (continuous_apply _) (by simp)
  filter_upwards [m,n B1,n B2] with x a b c
  --> x : Cf 22;  a : ∀ (i j : Fin 22), i ≠ j → 0 < ‖x i - x j‖;  b : ∀ (i : Fin 22), 0 < ‖x i - B1‖
  --> c : ∀ (i : Fin 22), 0 < ‖x i - B2‖
  have o := mul_le_mul_of_nonneg_right (onsager F x a b c) (sq_nonneg (f x))
  --> o : (25 / DD - gs 8 0 - gs 8 DD + ∑ i, ((if ↑i < 16 then -vB ‖x i - B1‖ - vB ‖x i - B2‖ - gs 0 0 / 2 else ph ‖x i - B1‖ + ph ‖x i - B2‖ - gs 4 0 / 2) - ∑ j < i, if ↑j < 16 ∧ 16 ≤ ↑i then vC ‖x j - x i‖ / 6 else zz 2)) * f x ^ 2 ≤ particles.potential x * f x ^ 2
  have k : ∑ i : Fin 22, (if i.1<16 then 2⁻¹*Kn f i x else 0)≤kinetic particles.mass f x := by
    rw [kinE]; refine sum_le_sum fun i _ => ?_
    --> i : Fin 22;  x✝ : i ∈ univ  ⊢ (if ↑i < 16 then 2⁻¹ * Kn f i x else 0) ≤ (2 * mas ↑i)⁻¹ * Kn f i x
    unfold mas Kn; split_ifs; simp; /-> h✝ : ¬↑i < 16  ⊢ 0 ≤ (2 * 1836.15267)⁻¹ * ∑ k, D (Pi.single i (ev k)) f x ^ 2 -/ positivity
  refine le_of_eq_of_le ?_ (add_le_add k o)
  --> ⊢ … = (∑ i, if ↑i < 16 then 2⁻¹ * Kn f i x else 0) + (25 / DD - gs 8 0 - gs 8 DD + ∑ i, ((if ↑i < 16 then -vB ‖x i - B1‖ - vB ‖x i - B2‖ - gs 0 0 / 2 else ph ‖x i - B1‖ + ph ‖x i - B2‖ - gs 4 0 / 2) - ∑ j < i, if ↑j < 16 ∧ 16 ≤ ↑i then vC ‖x j - x i‖ / 6 else zz 2)) * f x ^ 2
  simp only [← filter_gt_eq_Iio,sum_filter,σ,KC,ww,LL]
  simp only [Finset.sum_fin_eq_sum_range,Fin.mk_lt_mk]
  simp [sum_range_succ]
  ring

end
section

def Wk (a d s : ℝ) := exp (-(a*s/(a+s))*d)*gn (a+s)/gn a
lemma gnp {a : ℝ} (h : 0<a) : 0<gn a := by unfold gn; positivity
lemma WkI {a : ℝ} (h : 0<a) (d) : IntegrableOn (fun t => Wk a d (t^2)) (Set.Ioi 0) ∧ ∫ t in Set.Ioi 0, Wk a d (t^2)=√a*boys 0 (a*d) := by
  let B (u : ℝ) := √a*∫ v in (0:ℝ)..u, exp (-(a*d)*v^2)
  have b (u) : HasDerivAt B (√a*exp (-(a*d)*u^2)) u := ((Continuous.integral_hasStrictDerivAt (f:=fun v => exp (-(a*d)*v^2)) (by fun_prop) 0 u).hasDerivAt).const_mul _
  have k (t : ℝ) (_ : t∈Set.Ici 0) : HasDerivAt (fun t => B (t/√(a+t^2))) (Wk a d (t^2)) t := by
    have p : 0<a+t^2 := by positivity
    have q := sqrt_pos.2 p
    --> q : 0 < √(a + t ^ 2)
    refine ((b _).comp t ((hasDerivAt_id' t).fun_div (((hasDerivAt_pow 2 t).const_add a).sqrt p.ne') q.ne')).congr_deriv ?_
    --> ⊢ √a * rexp (-(a * d) * (t / √(a + t ^ 2)) ^ 2) * ((1 * √(a + t ^ 2) - t * (↑2 * t ^ (2 - 1) / (2 * √(a + t ^ 2)))) / √(a + t ^ 2) ^ 2) = Wk a d (t ^ 2)
    rw [show -(a*d)*(t/√(a+t^2))^2= -(a*t^2/(a+t^2))*d by rw [div_pow,sq_sqrt p.le]; /-> ⊢ -(a * d) * (t ^ 2 / (a + t ^ 2)) = -(a * t ^ 2 / (a + t ^ 2)) * d -/ ring]
    --> ⊢ √a * rexp (-(a * t ^ 2 / (a + t ^ 2)) * d) * … = Wk a d (t ^ 2)
    simp only [Wk,gn,sqrt_div pi_pos.le]; generalize exp _=E
    --> E : ℝ  ⊢ √a * E * … = E * (√π / √(a + t ^ 2)) ^ 3 / (√π / √a) ^ 3
    norm_num; field_simp; rw [sq_sqrt p.le,sq_sqrt h.le]; /-> ⊢ E * (a + t ^ 2 - t ^ 2) = a * E -/ ring
  have n (t : ℝ) (_ : t∈Set.Ioi 0) : 0≤Wk a d (t^2) := by unfold Wk gn; /-> ⊢ 0 ≤ rexp (-(a * t ^ 2 / (a + t ^ 2)) * d) * √(π / (a + t ^ 2)) ^ 3 / √(π / a) ^ 3 -/ positivity
  have l : Filter.Tendsto (fun t => t/√(a+t^2)) .atTop (nhds 1) := by
    have := ((((tendsto_inv_atTop_zero (𝕜:=ℝ)).pow 2).const_mul a).add_const 1).sqrt.inv₀ (by simp)
    --> this : Filter.Tendsto (fun x => (√(a * x⁻¹ ^ 2 + 1))⁻¹) Filter.atTop (nhds (√(a * 0 ^ 2 + 1))⁻¹)
    rw [show (√(a*0^2+1))⁻¹=1 by simp] at this
    --> this : Filter.Tendsto (fun x => (√(a * x⁻¹ ^ 2 + 1))⁻¹) Filter.atTop (nhds 1)
    refine this.congr' ((Filter.eventually_gt_atTop 0).mono fun t p => ?_)
    --> t : ℝ;  p : 0 < t  ⊢ (√(a * t⁻¹ ^ 2 + 1))⁻¹ = (fun t => t / √(a + t ^ 2)) t
    dsimp only; /-> ⊢ (√(a * t⁻¹ ^ 2 + 1))⁻¹ = t / √(a + t ^ 2) -/ rw [show a*t⁻¹^2+1=(a+t^2)/t^2 by field_simp,sqrt_div (by positivity),sqrt_sq p.le,inv_div]
  have L := (b 1).continuousAt.tendsto.comp l
  --> L : Filter.Tendsto (B ∘ fun t => t / √(a + t ^ 2)) Filter.atTop (nhds (B 1))
  exact ⟨integrableOn_Ioi_deriv_of_nonneg' k n L,(integral_Ioi_of_hasDerivAt_of_nonneg' k n L).trans (by simp [B,boys])⟩
lemma HI.pr {X Y} [MeasureSpace X] [MeasureSpace Y] [SFinite (volume : Measure X)] [SFinite (volume : Measure Y)] {f : X×Y → ℝ} {g a} (m : Measurable f) (n : ∀ p, 0≤f p) (h : ∀ x, HI (fun y => f (x,y)) (g x)) (k : HI g a) : HI f a := by
  have I : Integrable f := (integrable_prod_iff m.aestronglyMeasurable).2 ⟨ae_of_all _ fun x => (h x).i,by simpa only [norm_of_nonneg (n _),(h _).e] using k.i⟩
  exact ⟨I,(integral_prod _ I).trans (by simp only [(h _).e,k.e])⟩
lemma couK {X} [MeasureSpace X] [SFinite (volume : Measure X)] {g : X → ℝ} {r : X → Space} {a d S} (ha : 0<a) (n : ∀ x, 0≤g x) (m : Measurable g) (mr : Measurable r)
    (h : ∀ s, 0 ≤ s → HI (fun x => g x*exp (-s*‖r x‖^2)) (S*Wk a d s)) : HI (fun x => g x/‖r x‖) (S*cou a d) := by
  have k (t : ℝ) := h _ (sq_nonneg t)
  --> k : ∀ (t : ℝ), HI (fun x => g x * rexp (-t ^ 2 * ‖r x‖ ^ 2)) (S * Wk a d (t ^ 2))
  have I : Integrable (fun p : ℝ×X => g p.2*exp (-p.1^2*‖r p.2‖^2)) ((volume.restrict (Set.Ioi 0)).prod volume) :=
    (integrable_prod_iff (Measurable.aestronglyMeasurable (by fun_prop))).2 ⟨ae_of_all _ fun t => (k t).i,by
      --> ⊢ Integrable (fun x => ∫ (y : X), ‖g (x, y).2 * rexp (-(x, y).1 ^ 2 * ‖r (x, y).2‖ ^ 2)‖) (volume.restrict (Set.Ioi 0))
      simpa only [norm_of_nonneg (mul_nonneg (n _) (exp_pos _).le),(k _).e] using (WkI ha d).1.const_mul S⟩
  refine ((HI.of I.integral_prod_right).mul (2/√π)).cg (fun x => ?_) ?_
  --> x : X
  --> ⊢ 2 / √π * ∫ (x_1 : ℝ) in Set.Ioi 0, g (x_1, x).2 * rexp (-(x_1, x).1 ^ 2 * ‖r (x_1, x).2‖ ^ 2) = g x / ‖r x‖
  · have e (t : ℝ) : -t^2*‖r x‖^2= -‖r x‖^2*t^2 := by ring
    dsimp only; rw [integral_const_mul,funext fun t => congrArg exp (e t),integral_gaussian_Ioi,sqrt_div pi_pos.le,sqrt_sq (norm_nonneg _)]; /-> ⊢ 2 / √π * (g x * (√π / ‖r x‖ / 2)) = g x / ‖r x‖ -/ field_simp
  --> ⊢ 2 / √π * ∫ (x : X), ∫ (x_1 : ℝ) in Set.Ioi 0, g (x_1, x).2 * rexp (-(x_1, x).1 ^ 2 * ‖r (x_1, x).2‖ ^ 2) = S * cou a d
  · rw [← integral_prod_symm _ I,integral_prod _ I]; simp only [(k _).e]
    --> ⊢ 2 / √π * ∫ (x : ℝ) in Set.Ioi 0, S * Wk a d (x ^ 2) = S * cou a d
    rw [integral_const_mul,(WkI ha d).2,cou,sqrt_div ha.le]; /-> ⊢ 2 / √π * (S * (√a * boys 0 (a * d))) = S * (2 * (√a / √π) * boys 0 (a * d)) -/ ring
lemma cou1 {a : ℝ} (h : 0<a) (c d) : HI (fun x => G a c x/‖x-d‖) (gn a*cou a (‖c-d‖^2)) :=
  couK h (fun _ => (exp_pos _).le) (by unfold G; fun_prop) (by fun_prop) fun s p => (GGi (a:=a) (b:=s) (by positivity) c d).cg (fun _ => rfl) (mul_div_cancel₀ _ (gnp h).ne').symm
lemma cou2 {a b : ℝ} (h : 0<a) (k : 0<b) (c d) : HI (fun x : Space×Space => G a c x.1*G b d x.2/‖x.1-x.2‖) (gn a*gn b*cou (a*b/(a+b)) (‖c-d‖^2)) := by
  have m : 0<a*b/(a+b) := by positivity
  refine couK m (fun _ => by unfold G; positivity) (by unfold G; fun_prop) (by fun_prop) fun s p => ?_
  --> s : ℝ;  p : 0 ≤ s
  --> ⊢ HI (fun x => G a c x.1 * G b d x.2 * rexp (-s * ‖x.1 - x.2‖ ^ 2)) (gn a * gn b * Wk (a * b / (a + b)) (‖c - d‖ ^ 2) s)
  refine HI.pr (by unfold G; fun_prop) (fun _ => by unfold G; positivity) (fun x => ?_) (((GGi (a:=a) (b:=b*s/(b+s)) (by positivity) c d).mul (gn (b+s))).cg (fun _ => rfl) ?_)
  --> x : Space
  --> ⊢ HI (fun y => G a c (x, y).1 * G b d (x, y).2 * rexp (-s * ‖(x, y).1 - (x, y).2‖ ^ 2)) (gn (b + s) * (G a c x * G (b * s / (b + s)) d x))
  · refine ((GGi (a:=b) (b:=s) (by positivity) d x).mul (G a c x)).cg (fun y => ?_) ?_ <;> simp only [G,norm_sub_rev x] <;> ring
  --> ⊢ gn (b + s) * (rexp (-(a * (b * s / (b + s)) / (a + b * s / (b + s))) * ‖c - d‖ ^ 2) * gn (a + b * s / (b + s))) = gn a * gn b * …
  · have e : gn (b+s)*gn (a+b*s/(b+s))=gn a*gn b*gn (a*b/(a+b)+s)/gn (a*b/(a+b)) := by
      simp only [gn,← mul_pow,← div_pow]; congr 1
      --> ⊢ √(π / (b + s)) * √(π / (a + b * s / (b + s))) = √(π / a) * √(π / b) * √(π / (a * b / (a + b) + s)) / √(π / (a * b / (a + b)))
      rw [← sqrt_mul (by positivity),← sqrt_mul (by positivity),← sqrt_mul (by positivity),← sqrt_div (by positivity)]
      --> ⊢ √(π / (b + s) * (π / (a + b * s / (b + s)))) = √(π / a * (π / b) * (π / (a * b / (a + b) + s)) / (π / (a * b / (a + b))))
      congr 1; field_simp; /-> ⊢ b * a + s * (a + b) = (b + s) * a + b * s -/ ring
    rw [Wk,show a*(b*s/(b+s))/(a+b*s/(b+s))=a*b/(a+b)*s/(a*b/(a+b)+s) by field_simp; ring,mul_left_comm,e]
    --> ⊢ rexp (-(a * b / (a + b) * s / (a * b / (a + b) + s)) * ‖c - d‖ ^ 2) * (gn a * gn b * gn (a * b / (a + b) + s) / gn (a * b / (a + b))) = gn a * gn b * (rexp (-(a * b / (a + b) * s / (a * b / (a + b) + s)) * ‖c - d‖ ^ 2) * gn (a * b / (a + b) + s) / gn (a * b / (a + b)))
    generalize exp _=E; simp only [div_eq_mul_inv]; /-> E : ℝ  ⊢ E * (gn a * gn b * gn (a * b * (a + b)⁻¹ + s) * (gn (a * b * (a + b)⁻¹))⁻¹) = gn a * gn b * (E * gn (a * b * (a + b)⁻¹ + s) * (gn (a * b * (a + b)⁻¹))⁻¹) -/ ac_rfl
def uZ (a : ℕ) : Space := !₂[uc a 0,uc a 1,uc a 2]
def uB (a : ℕ) := G (ua a) (uZ a)
def uQ (a b : ℕ) : Space := !₂[uP a b 0,uP a b 1,uP a b 2]
lemma uQe (a b) : mid (ua a) (ua b) (uZ a) (uZ b)=uQ a b := by ext k; /-> k : Fin 3  ⊢ (mid (ua a) (ua b) (uZ a) (uZ b)).ofLp k = (uQ a b).ofLp k -/ fin_cases k <;> simp [mid,uZ,uQ,uP] <;> ring
lemma ude (a b) : ‖uZ a-uZ b‖^2=ud a b := by simp [n2,uZ,ud,sum_range_succ]
abbrev R58 := Finset.range 58
lemma uap (F : Facts) {a} (h : a∈R58) : 0<ua a := F.2.2.2.2.2.2.2.2.2.2.2.2.2.2.2.1 a (mem_range.1 h)
lemma uNp (F : Facts) {a} (h : a<22) : 0<uN a := F.2.2.2.2.2.2.2.2.2.2.2.2.2.2.2.2.1 a h
section
variable {a b c d : ℕ} (h : 0<ua a) (k : 0<ua b)
include h k
lemma uBB (x) : uB a x*uB b x=uS a b/gn (ua a+ua b)*G (ua a+ua b) (uQ a b) x := by
  rw [uB,uB,GG (add_pos h k),uQe,ude,uS,um,mul_div_cancel_right₀ _ (gnp (add_pos h k)).ne']
lemma uSI : HI (fun x => uB a x*uB b x) (uS a b) := (GGi (add_pos h k) _ _).cg (fun _ => rfl) (by rw [ude]; /-> ⊢ rexp (-(ua a * ua b / (ua a + ua b)) * ud a b) * gn (ua a + ua b) = uS a b -/ rfl)
lemma uVI (z : Space) : HI (fun x => uB a x/‖x-z‖*uB b x) (uV a b (z 0) (z 1) (z 2)) := by
  have := gnp (add_pos h k)
  --> this : 0 < gn (ua a + ua b)
  refine ((cou1 (add_pos h k) (uQ a b) z).mul (uS a b/gn (ua a+ua b))).cg (fun x => ?_) ?_
  --> x : Space
  --> ⊢ uS a b / gn (ua a + ua b) * (G (ua a + ua b) (uQ a b) x / ‖x - z‖) = uB a x / ‖x - z‖ * uB b x
  · rw [div_mul_eq_mul_div (uB a x),uBB h k]; /-> ⊢ … = uS a b / gn (ua a + ua b) * G (ua a + ua b) (uQ a b) x / ‖x - z‖ -/ ring
  --> ⊢ uS a b / gn (ua a + ua b) * (gn (ua a + ua b) * cou (ua a + ua b) (‖uQ a b - z‖ ^ 2)) = uV a b (z.ofLp 0) (z.ofLp 1) (z.ofLp 2)
  · rw [← mul_assoc,div_mul_cancel₀ _ this.ne',n2]; /-> ⊢ uS a b * cou (ua a + ua b) ((uQ a b - z).ofLp 0 ^ 2 + (uQ a b - z).ofLp 1 ^ 2 + (uQ a b - z).ofLp 2 ^ 2) = … -/ rfl
lemma uGI (l : 0<ua c) (m : 0<ua d) : HI (fun x : Space×Space => uB a x.1*uB b x.1*(uB c x.2*uB d x.2)/‖x.1-x.2‖) (uG a b c d) := by
  have := gnp (add_pos h k)
  --> this : 0 < gn (ua a + ua b)
  have := gnp (add_pos l m)
  --> this : 0 < gn (ua c + ua d)
  refine ((cou2 (add_pos h k) (add_pos l m) (uQ a b) (uQ c d)).mul (uS a b/gn (ua a+ua b)*(uS c d/gn (ua c+ua d)))).cg (fun x => ?_) ?_
  --> x : Space × Space
  --> ⊢ uS a b / gn (ua a + ua b) * (uS c d / gn (ua c + ua d)) * (G (ua a + ua b) (uQ a b) x.1 * G (ua c + ua d) (uQ c d) x.2 / ‖x.1 - x.2‖) = …
  · rw [uBB h k,uBB l m]; /-> ⊢ … = uS a b / gn (ua a + ua b) * G (ua a + ua b) (uQ a b) x.1 * (uS c d / gn (ua c + ua d) * G (ua c + ua d) (uQ c d) x.2) / ‖x.1 - x.2‖ -/ ring
  --> ⊢ uS a b / gn (ua a + ua b) * (uS c d / gn (ua c + ua d)) * (gn (ua a + ua b) * gn (ua c + ua d) * cou ((ua a + ua b) * (ua c + ua d) / (ua a + ua b + (ua c + ua d))) (‖uQ a b - uQ c d‖ ^ 2)) = uG a b c d
  · simp [uG,n2,uQ,sum_range_succ]; /-> ⊢ … * (gn (ua a + ua b) * gn (ua c + ua d) * cou … ((uP a b 0 - uP c d 0) ^ 2 + (uP a b 1 - uP c d 1) ^ 2 + (uP a b 2 - uP c d 2) ^ 2)) = uS a b * uS c d * cou ((ua a + ua b) * (ua c + ua d) / (ua a + ua b + (ua c + ua d))) ((uP a b 0 - uP c d 0) ^ 2 + (uP a b 1 - uP c d 1) ^ 2 + (uP a b 2 - uP c d 2) ^ 2) -/ field_simp
lemma uTI : HI (fun x => ∑ j, D (ev j) (uB a) x*D (ev j) (uB b) x) (uT a b) := by
  have p := add_pos h k
  --> p : 0 < ua a + ua b
  have := gnp p
  --> this : 0 < gn (ua a + ua b)
  have M (j : Fin 3) (u v : ℝ) : HI (fun x => (x j+u)*(x j+v)*G (ua a+ua b) 0 x) ((u*v+1/(2*(ua a+ua b)))*gn (ua a+ua b)) := by
    have t (n) : HI (fun x => x j^n*G (ua a+ua b) 0 x) (mo (ua a+ua b) n*gn (ua a+ua b)) := by
      fin_cases j
      --> ⊢ HI (fun x => x.ofLp ((fun i => i) ⟨0, ⋯⟩) ^ n * G (ua a + ua b) 0 x) (mo (ua a + ua b) n * gn (ua a + ua b))
      · simpa [mo] using mom3 p n 0 0
      --> ⊢ HI (fun x => x.ofLp ((fun i => i) ⟨1, ⋯⟩) ^ n * G (ua a + ua b) 0 x) (mo (ua a + ua b) n * gn (ua a + ua b))
      · simpa [mo] using mom3 p 0 n 0
      --> ⊢ HI (fun x => x.ofLp ((fun i => i) ⟨2, ⋯⟩) ^ n * G (ua a + ua b) 0 x) (mo (ua a + ua b) n * gn (ua a + ua b))
      · simpa [mo] using mom3 p 0 0 n
    exact (((t 2).add ((t 1).mul (u+v))).add ((t 0).mul (u*v))).cg (fun x => by ring) (by simp [mo]; /-> ⊢ (ua a + ua b)⁻¹ * 2⁻¹ * gn (ua a + ua b) + u * v * gn (ua a + ua b) = (u * v + (ua a + ua b)⁻¹ * 2⁻¹) * gn (ua a + ua b) -/ ring)
  refine HI.sh (uQ a b) (((HI.sum univ fun j _ => M j (uQ a b j-uZ a j) (uQ a b j-uZ b j)).mul (4*ua a*ua b*uS a b/gn (ua a+ua b))).cg (fun x => ?_) ?_)
  --> x : Space
  --> ⊢ 4 * ua a * ua b * uS a b / gn (ua a + ua b) * ∑ i, (x.ofLp i + ((uQ a b).ofLp i - (uZ a).ofLp i)) * (x.ofLp i + ((uQ a b).ofLp i - (uZ b).ofLp i)) * G (ua a + ua b) 0 x = ∑ j, D (ev j) (uB a) (x + uQ a b) * D (ev j) (uB b) (x + uQ a b)
  · rw [mul_sum]; refine sum_congr rfl fun j _ => ?_
    --> j : Fin 3;  x✝ : j ∈ univ
    --> ⊢ … * ((x.ofLp j + ((uQ a b).ofLp j - (uZ a).ofLp j)) * (x.ofLp j + ((uQ a b).ofLp j - (uZ b).ofLp j)) * G (ua a + ua b) 0 x) = …
    have e := uBB h k (x+uQ a b)
    --> e : uB a (x + uQ a b) * uB b (x + uQ a b) = uS a b / gn (ua a + ua b) * G (ua a + ua b) (uQ a b) (x + uQ a b)
    simp only [uB,DG] at e ⊢
    --> e : G (ua a) (uZ a) (x + uQ a b) * G (ua b) (uZ b) (x + uQ a b) = …
    --> ⊢ … = -2 * ua a * ((x + uQ a b).ofLp j - (uZ a).ofLp j) * G (ua a) (uZ a) (x + uQ a b) * (-2 * ua b * ((x + uQ a b).ofLp j - (uZ b).ofLp j) * G (ua b) (uZ b) (x + uQ a b))
    rw [mul_mul_mul_comm _ (G (ua a) _ _),e]; simp [G]; /-> ⊢ … * (… * rexp ((-ua b + -ua a) * ‖x‖ ^ 2)) = 2 * ua a * (x.ofLp j + (uQ a b).ofLp j - (uZ a).ofLp j) * (2 * ua b * (x.ofLp j + (uQ a b).ofLp j - (uZ b).ofLp j)) * (uS a b / gn (ua a + ua b) * rexp ((-ua b + -ua a) * ‖x‖ ^ 2)) -/ ring
  --> ⊢ 4 * ua a * ua b * uS a b / gn (ua a + ua b) * ∑ i, (((uQ a b).ofLp i - (uZ a).ofLp i) * ((uQ a b).ofLp i - (uZ b).ofLp i) + 1 / (2 * (ua a + ua b))) * gn (ua a + ua b) = uT a b
  · simp [Fin.sum_univ_three,uT,um,ud,sum_range_succ,uQ,uZ,uP]; field_simp; ring
end
def BS (u v : ℕ → ℝ) := ∑ a∈R58, ∑ b∈R58, u a*v b*uS a b
lemma GSo (F : Facts) (k) : k≤22 → ∀ i j, j<k → j < i → lab i=lab j → BS (uM k i) (uM j j)=0 := by
  induction k with
  --> ⊢ 0 ≤ 22 → ∀ (i j : ℕ), j < 0 → j < i → lab i = lab j → BS (uM 0 i) (uM j j) = 0
  | zero => simp
  | succ k H =>
    --> H : k ≤ 22 → ∀ (i j : ℕ), j < k → j < i → lab i = lab j → BS (uM k i) (uM j j) = 0
    --> ⊢ k + 1 ≤ 22 → ∀ (i j : ℕ), j < k + 1 → j < i → lab i = lab j → BS (uM (k + 1) i) (uM j j) = 0
    intro hk i j a b c
    --> hk : k + 1 ≤ 22;  i j : ℕ;  a : j < k + 1;  b : j < i;  c : lab i = lab j
    have H := H (by omega)
    --> H : ∀ (i j : ℕ), j < k → j < i → lab i = lab j → BS (uM k i) (uM j j) = 0
    have e : uM (k+1) i=fun e => if k < i ∧ lab i=lab k then uM k i e-BS (uM k i) (uM k k)/uN k*uM k k e else uM k i e := by
      ext e; rw [uM,if_neg (by omega)]; /-> e : ℕ  ⊢ (if k + 1 - 1 < i ∧ lab i = lab (k + 1 - 1) then uM (k + 1 - 1) i e - ((∑ a ∈ range 58, ∑ b ∈ range 58, uM (k + 1 - 1) i a * uM (k + 1 - 1) (k + 1 - 1) b * uS a b) / ∑ a ∈ range 58, ∑ b ∈ range 58, uM (k + 1 - 1) (k + 1 - 1) a * uM (k + 1 - 1) (k + 1 - 1) b * uS a b) * uM (k + 1 - 1) (k + 1 - 1) e else uM (k + 1 - 1) i e) = … -/ rfl
    have l (u v w : ℕ → ℝ) (t : ℝ) : BS (fun e => u e-t*v e) w=BS u w-t*BS v w := by simp only [BS,sub_mul,sum_sub_distrib,mul_sum,mul_assoc]
    rw [e]; by_cases q : k < i ∧ lab i=lab k
    --> q : k < i ∧ lab i = lab k
    --> ⊢ BS (fun e => if k < i ∧ lab i = lab k then uM k i e - BS (uM k i) (uM k k) / uN k * uM k k e else uM k i e) (uM j j) = 0
    · simp only [if_pos q]; rw [l]
      --> ⊢ BS (uM k i) (uM j j) - BS (uM k i) (uM k k) / uN k * BS (uM k k) (uM j j) = 0
      obtain rfl|n := eq_or_ne j k
      --> H✝ : j ≤ 22 → ∀ (i j_1 : ℕ), j_1 < j → j_1 < i → lab i = lab j_1 → BS (uM j i) (uM j_1 j_1) = 0
      --> hk : j + 1 ≤ 22;  a : j < j + 1
      --> H : ∀ (i j_1 : ℕ), j_1 < j → j_1 < i → lab i = lab j_1 → BS (uM j i) (uM j_1 j_1) = 0
      --> e : uM (j + 1) i = fun e => if j < i ∧ lab i = lab j then uM j i e - BS (uM j i) (uM j j) / uN j * uM j j e else uM j i e
      --> q : j < i ∧ lab i = lab j
      --> ⊢ BS (uM j i) (uM j j) - BS (uM j i) (uM j j) / uN j * BS (uM j j) (uM j j) = 0
      · exact sub_eq_zero.2 (div_mul_cancel₀ _ (uNp F (a:=j) hk).ne').symm
      --> n : j ≠ k
      · rw [H i j (by omega) b c,H k j (by omega) (by omega) (by omega)]; /-> ⊢ 0 - BS (uM k i) (uM k k) / uN k * 0 = 0 -/ simp
    --> q : ¬(k < i ∧ lab i = lab k)
    --> ⊢ BS (fun e => if k < i ∧ lab i = lab k then uM k i e - BS (uM k i) (uM k k) / uN k * uM k k e else uM k i e) (uM j j) = 0
    · simp only [if_neg q]; /-> ⊢ BS (fun e => uM k i e) (uM j j) = 0 -/ exact H i j (by grind) b c
def orb (i : ℕ) (x : Space) := ∑ a∈R58, uC i a*uB a x
lemma orbH (F : Facts) (i) : H1 (orb i) := H1.sum _ _ fun _ h => hG (uap F h) _
lemma orbS (F : Facts) {i j} (hi : i<22) (hj : j<22) (l : lab i=lab j) : HI (fun x => orb i x*orb j x) (if i=j then 1 else 0) := by
  have t (i j) : HI (fun x => orb i x*orb j x) (BS (uM i i) (uM j j)/(√(uN i)*√(uN j))) :=
    (HI.bil R58 R58 (uC i) (uC j) fun a h b k => uSI (uap F h) (uap F k)).cg (fun _ => rfl) (by
      --> hi : i✝ < 22;  hj : j✝ < 22;  l : lab i✝ = lab j✝
      --> ⊢ ∑ i_1 ∈ R58, ∑ j_1 ∈ R58, uC i i_1 * uC j j_1 * uS i_1 j_1 = BS (uM i i) (uM j j) / (√(uN i) * √(uN j))
      simp only [BS,sum_div,uC]; /-> ⊢ ∑ i_1 ∈ R58, ∑ j_1 ∈ R58, uM i i i_1 / √(uN i) * (uM j j j_1 / √(uN j)) * uS i_1 j_1 = ∑ x ∈ R58, ∑ i_1 ∈ R58, uM i i x * uM j j i_1 * uS x i_1 / (√(uN i) * √(uN j)) -/ exact sum_congr rfl fun _ _ => sum_congr rfl fun _ _ => by ring)
  obtain h|rfl|h := lt_trichotomy i j
  --> h : i < j
  · exact (t j i).cg (fun _ => mul_comm _ _) (by simp [GSo F j hj.le j i h h l.symm,h.ne])
  --> hj : i < 22;  l : lab i = lab i  ⊢ HI (fun x => orb i x * orb i x) (if i = i then 1 else 0)
  · exact (t i i).cg (fun _ => rfl) (by rw [mul_self_sqrt (uNp F hi).le,if_pos rfl]; /-> ⊢ BS (uM i i) (uM i i) / uN i = 1 -/ exact div_self (uNp F hi).ne')
  --> h : j < i
  · simpa [GSo F i hi.le i j h h l,h.ne'] using t i j
lemma orbV (F : Facts) (i) (z : Space) : HI (fun x => orb i x/‖x-z‖*orb j x) (∑ a∈R58, ∑ b∈R58, uC i a*uC j b*uV a b (z 0) (z 1) (z 2)) :=
  (HI.bil R58 R58 (uC i) (uC j) fun a h b k => uVI (uap F h) (uap F k) z).cg (fun x => by simp only [orb,sum_div,mul_div_assoc]) rfl
lemma orbT (F : Facts) (i) : TT (orb i) (orb i)=oT i := by
  refine (HI.sum univ fun k _ => ipI ((orbH F i).d k) ((orbH F i).d k)).e.symm.trans ((HI.sum R58 fun a h => HI.sum R58 fun b k => (uTI (uap F h) (uap F k)).mul (uC i a*uC i b)).cg (fun x => ?_) rfl).e
  --> x : Space
  --> ⊢ ∑ i_1 ∈ R58, ∑ i_2 ∈ R58, uC i i_1 * uC i i_2 * ∑ j, D (ev j) (uB i_1) x * D (ev j) (uB i_2) x = ∑ i_1, D (ev i_1) (orb i) x * D (ev i_1) (orb i) x
  unfold orb
  --> ⊢ … = ∑ i_1, D (ev i_1) (fun x => ∑ a ∈ R58, uC i a * uB a x) x * D (ev i_1) (fun x => ∑ a ∈ R58, uC i a * uB a x) x
  simp only [Dsum R58 (uC i) (f:=uB) fun _ _ => smG _ _,Fin.sum_univ_three,sum_mul_sum,← sum_add_distrib]
  --> ⊢ ∑ x_1 ∈ R58, ∑ x_2 ∈ R58, uC i x_1 * uC i x_2 * (D (ev 0) (uB x_1) x * D (ev 0) (uB x_2) x + D (ev 1) (uB x_1) x * D (ev 1) (uB x_2) x + D (ev 2) (uB x_1) x * D (ev 2) (uB x_2) x) = ∑ x_1 ∈ R58, ∑ x_2 ∈ R58, (uC i x_1 * D (ev 0) (uB x_1) x * (uC i x_2 * D (ev 0) (uB x_2) x) + uC i x_1 * D (ev 1) (uB x_1) x * (uC i x_2 * D (ev 1) (uB x_2) x) + uC i x_1 * D (ev 2) (uB x_1) x * (uC i x_2 * D (ev 2) (uB x_2) x))
  exact sum_congr rfl fun _ _ => sum_congr rfl fun _ _ => by ring
lemma uKKe (a b c d : ℕ) : (if b≤a then uKK a b c d else uKK b a c d)=uG a b c d := by
  have s (a b) : uS a b=uS b a := by
    have : ud a b=ud b a := sum_congr rfl fun _ _ => by ring
    simp only [uS,um,this,add_comm (ua a),mul_comm (ua a)]
  have p (a b k) : uP a b k=uP b a k := by unfold uP; /-> ⊢ (ua a * uc a k + ua b * uc b k) / (ua a + ua b) = (ua b * uc b k + ua a * uc a k) / (ua b + ua a) -/ rw [add_comm,add_comm (ua a)]
  have k (a b) (h : b≤a) : uKK a b c d=uG a b c d := by
    unfold uKK; split_ifs with g
    --> g : d ≤ c  ⊢ uHH a b c d = uG a b c d
    · exact if_pos ⟨h,g⟩
    --> g : ¬d ≤ c  ⊢ uHH a b d c = uG a b c d
    · rw [uHH,if_pos ⟨h,by omega⟩]; /-> ⊢ uG a b d c = uG a b c d -/ simp only [uG,s d c,p d c,add_comm (ua d) (ua c)]
  split_ifs with h
  --> h : b ≤ a  ⊢ uKK a b c d = uG a b c d
  · exact k a b h
  --> h : ¬b ≤ a  ⊢ uKK b a c d = uG a b c d
  · rw [k b a (by omega)]; /-> ⊢ uG b a c d = uG a b c d -/ simp only [uG,s b a,p b a,add_comm (ua b) (ua a)]
lemma uWe (i j k l) : uW i j k l=∑ a∈range 58, ∑ b∈range 58, uD i j a b*∑ c∈range 58, ∑ d∈range 58, uD k l c d*uG a b c d := by
  by_cases h : lab k=lab l <;> simp only [uW,uXX,uKKe,h,if_true,if_false]
lemma orbW (F : Facts) (i j k l) : HI (fun x : Space×Space => orb i x.1*orb j x.1*(orb k x.2*orb l x.2)/‖x.1-x.2‖) (uW i j k l) := by
  rw [uWe]
  --> ⊢ HI … (∑ a ∈ range 58, ∑ b ∈ range 58, uD i j a b * ∑ c ∈ range 58, ∑ d ∈ range 58, uD k l c d * uG a b c d)
  refine (HI.sum R58 fun a p => HI.sum R58 fun b q => (HI.sum R58 fun c r => HI.sum R58 fun d s => (uGI (uap F p) (uap F q) (uap F r) (uap F s)).mul (uD k l c d)).mul (uD i j a b)).cg (fun x => ?_) rfl
  --> x : Space × Space
  --> ⊢ ∑ i_1 ∈ R58, ∑ i_2 ∈ R58, uD i j i_1 i_2 * ∑ i ∈ R58, ∑ i_3 ∈ R58, uD k l i i_3 * (uB i_1 x.1 * uB i_2 x.1 * (uB i x.2 * uB i_3 x.2) / ‖x.1 - x.2‖) = …
  have e (i j x) (t : ℝ) : orb i x*orb j x*t=∑ a∈R58, ∑ b∈R58, uD i j a b*(uB a x*uB b x*t) := by
    rw [orb,orb,sum_mul_sum]; simp only [sum_mul,uD]; /-> ⊢ ∑ x_1 ∈ R58, ∑ i_1 ∈ R58, uC i x_1 * uB x_1 x * (uC j i_1 * uB i_1 x) * t = ∑ a ∈ R58, ∑ b ∈ R58, uC i a * uC j b * (uB a x * uB b x * t) -/ exact sum_congr rfl fun _ _ => sum_congr rfl fun _ _ => by ring
  rw [mul_div_assoc,e]; refine sum_congr rfl fun a _ => sum_congr rfl fun b _ => congrArg _ ?_
  --> a : ℕ;  x✝¹ : a ∈ R58;  b : ℕ;  x✝ : b ∈ R58
  --> ⊢ ∑ i ∈ R58, ∑ i_1 ∈ R58, uD k l i i_1 * (uB a x.1 * uB b x.1 * (uB i x.2 * uB i_1 x.2) / ‖x.1 - x.2‖) = uB a x.1 * uB b x.1 * (orb k x.2 * orb l x.2 / ‖x.1 - x.2‖)
  rw [mul_div_left_comm,e]; /-> ⊢ … = ∑ a_1 ∈ R58, ∑ b_1 ∈ R58, uD k l a_1 b_1 * (uB a_1 x.2 * uB b_1 x.2 * (uB a x.1 * uB b x.1 / ‖x.1 - x.2‖)) -/ exact sum_congr rfl fun _ _ => sum_congr rfl fun _ _ => by ring

end
section

lemma HI.mp {X Y} [MeasureSpace X] [MeasureSpace Y] [SFinite (volume : Measure X)] [SFinite (volume : Measure Y)] {f : X → ℝ} {g : Y → ℝ} {a b} (h : HI f a) (k : HI g b) : HI (fun p : X×Y => f p.1*g p.2) (a*b) := ⟨h.i.mul_prod k.i,(integral_prod_mul f g).trans (by rw [h.e,k.e])⟩
section
variable {n : ℕ} (L : Fin n → ℕ)
def LG : Subgroup (Equiv.Perm (Fin n)) where
  carrier := {s | ∀ i, L (s i)=L i}
  one_mem' _ := rfl
  mul_mem' h k i := (h _).trans (k i)
  inv_mem' {s} h i := by simpa using (h (s⁻¹ i)).symm
instance : Fintype (LG L) := Fintype.ofFinite _
variable {L}
def sgg (s : LG L) : ℝ := (Equiv.Perm.sign s.1:ℤ)
lemma sg2 (s : LG L) : sgg s*sgg s=1 := by unfold sgg; /-> ⊢ ↑↑(Equiv.Perm.sign ↑s) * ↑↑(Equiv.Perm.sign ↑s) = 1 -/ rcases Int.units_eq_one_or (Equiv.Perm.sign s.1) with h|h <;> simp [h]
def swp {i j} (h : L i=L j) : LG L := ⟨Equiv.swap i j,fun k => by grind⟩
lemma sgs {i j} (h : L i=L j) (k : i≠j) (s) : sgg (s*swp h)= -sgg s := by simp [sgg,swp,k]
lemma pe1 {s t : LG L} (i) (h : ∀ k, k≠i → s.1 k=t.1 k) : s=t := by
  refine Subtype.ext (Equiv.ext fun k => ?_)
  --> k : Fin n  ⊢ ↑s k = ↑t k
  obtain ⟨m,e⟩ := t.1.surjective (s.1 i)
  --> m : Fin n;  e : ↑t m = ↑s i
  have := s.1.injective.eq_iff (a:=m) (b:=i)
  --> this : ↑s m = ↑s i ↔ m = i
  grind
variable (L) in
def Sl (f : Fin n → Fin n → Space → ℝ) (x : Cf n) := ∑ s : LG L, sgg s*∏ k, f k (s.1 k) (x k)
variable {f : Fin n → Space → ℝ}
lemma SlA {i j} (h : L i=L j) (k : i≠j) (x : Cf n) : Sl L (fun _ => f) (x ∘ Equiv.swap i j)= -Sl L (fun _ => f) x := by
  rw [Sl,← Equiv.sum_comp (Equiv.mulRight (swp h)),Sl,← sum_neg_distrib]
  --> ⊢ ∑ i_1, sgg ((Equiv.mulRight (swp h)) i_1) * ∏ k, f (↑((Equiv.mulRight (swp h)) i_1) k) ((x ∘ ⇑(Equiv.swap i j)) k) = ∑ x_1, -(sgg x_1 * ∏ k, f (↑x_1 k) (x k))
  refine sum_congr rfl fun s _ => ?_
  --> s : ↥(LG L);  x✝ : s ∈ univ
  --> ⊢ sgg ((Equiv.mulRight (swp h)) s) * ∏ k, f (↑((Equiv.mulRight (swp h)) s) k) ((x ∘ ⇑(Equiv.swap i j)) k) = -(sgg s * ∏ k, f (↑s k) (x k))
  rw [← neg_mul]; /-> ⊢ … = -sgg s * ∏ k, f (↑s k) (x k) -/ exact congrArg₂ _ (sgs h k s) (Equiv.prod_comp (Equiv.swap i j) fun k => f (s.1 k) (x k))
lemma prI (i) (a : Fin n → Space → ℝ) (s : Fin n → Fin n) (x : Cf n) : ∏ k, (if k=i then a else f) (s k) (x k)=a (s i) (x i)*∏ k∈univ.erase i, f (s k) (x k) := by
  rw [← mul_prod_erase _ _ (mem_univ i),if_pos rfl]; /-> ⊢ a (s i) (x i) * ∏ x_1 ∈ univ.erase i, (if x_1 = i then a else f) (s x_1) (x x_1) = … -/ exact congrArg _ (prod_congr rfl fun k h => by rw [if_neg (ne_of_mem_erase h)])
lemma SlV (i) (v : Space → ℝ) (x) : Sl L (fun k => if k=i then fun p y => f p y/v y else f) x=Sl L (fun _ => f) x/v (x i) := by
  simp only [Sl,prI,sum_div]; refine sum_congr rfl fun s _ => ?_
  --> s : ↥(LG L);  x✝ : s ∈ univ
  --> ⊢ sgg s * (f (↑s i) (x i) / v (x i) * ∏ k ∈ univ.erase i, f (↑s k) (x k)) = (sgg s * ∏ x_1, f (↑s x_1) (x x_1)) / v (x i)
  rw [← mul_prod_erase univ _ (mem_univ i)]; /-> ⊢ … = sgg s * (f (↑s i) (x i) * ∏ x_1 ∈ univ.erase i, f (↑s x_1) (x x_1)) / v (x i) -/ ring
lemma SlD (h : ∀ i, Sm (f i)) : Sm (Sl L fun _ => f) ∧ ∀ i v, D (Pi.single i v) (Sl L fun _ => f)=Sl L fun k => if k=i then fun p => D v (f p) else f := by
  have S (s : LG L) : Sm fun x : Cf n => ∏ k, f (s.1 k) (x k) := contDiff_prod fun k _ => (h _).comp (by fun_prop)
  refine ⟨ContDiff.sum fun s _ => contDiff_const.mul (S s),fun i v => ?_⟩
  --> i : Fin n;  v : Space
  unfold Sl; rw [Dsum _ _ fun s _ => S s]; ext x
  --> x : Cf n
  --> ⊢ ∑ i_1, sgg i_1 * D (Pi.single i v) (fun x => ∏ k, f (↑i_1 k) (x k)) x = ∑ s, sgg s * ∏ k, (fun k => …) k (↑s k) (x k)
  refine sum_congr rfl fun s _ => congrArg _ ?_
  --> s : ↥(LG L);  x✝ : s ∈ univ  ⊢ D (Pi.single i v) (fun x => ∏ k, f (↑s k) (x k)) x = …
  have := (HasFDerivAt.finset_prod (u:=univ) fun k _ => ((h (s.1 k)).df (x k)).hasFDerivAt.comp x (hasFDerivAt_apply (𝕜:=ℝ) k x)).fderiv
  --> this : fderiv ℝ (fun x => ∏ i, (f (↑s i) ∘ fun f => f i) x) x = ∑ i, (∏ j ∈ univ.erase i, (f (↑s j) ∘ fun f => f j) x) • fderiv ℝ (f (↑s i)) (x i) ∘SL ContinuousLinearMap.proj i
  refine (congrArg (· (Pi.single i v)) this).trans ?_
  --> ⊢ (∑ i, (∏ j ∈ univ.erase i, (f (↑s j) ∘ fun f => f j) x) • fderiv ℝ (f (↑s i)) (x i) ∘SL ContinuousLinearMap.proj i) (Pi.single i v) = …
  simp only [ContinuousLinearMap.sum_apply,prI]
  --> ⊢ ∑ i_1, ((∏ j ∈ univ.erase i_1, (f (↑s j) ∘ fun f => f j) x) • fderiv ℝ (f (↑s i_1)) (x i_1) ∘SL ContinuousLinearMap.proj i_1) (Pi.single i v) = D v (f (↑s i)) (x i) * ∏ k ∈ univ.erase i, f (↑s k) (x k)
  rw [Fintype.sum_eq_single i fun k e => by simp [e]]; /-> ⊢ ((∏ j ∈ univ.erase i, (f (↑s j) ∘ fun f => f j) x) • fderiv ℝ (f (↑s i)) (x i) ∘SL ContinuousLinearMap.proj i) (Pi.single i v) = … -/ simp [D,mul_comm]
variable (O : ∀ i j, L i=L j → HI (fun x => f i x*f j x) (if i=j then 1 else 0))
include O
lemma Sl1 (i) {a b : Fin n → Space → ℝ} {M : Fin n → Fin n → ℝ} (h : ∀ p q, HI (fun x => a p x*b q x) (M p q)) :
    HI (fun x => Sl L (fun k => if k=i then a else f) x*Sl L (fun k => if k=i then b else f) x) (∑ s : LG L, M (s.1 i) (s.1 i)) := by
  refine (HI.bil univ univ sgg sgg (M:=fun s t : LG L => if s=t then M (s.1 i) (s.1 i) else 0) fun s _ t _ => ?_).cg (fun _ => rfl) (by simp [sg2])
  --> s : ↥(LG L);  x✝¹ : s ∈ univ;  t : ↥(LG L);  x✝ : t ∈ univ
  --> ⊢ HI (fun x => (∏ k, (fun k => if k = i then a else f) k (↑s k) (x k)) * ∏ k, (fun k => if k = i then b else f) k (↑t k) (x k)) (if s = t then M (↑s i) (↑s i) else 0)
  have T (k) : HI (fun x => (if k=i then a else f) (s.1 k) x*(if k=i then b else f) (t.1 k) x) (if k=i then M (s.1 k) (t.1 k) else if s.1 k=t.1 k then 1 else 0) := by
    by_cases e : k=i
    --> e : k = i
    · simp only [if_pos e]; /-> ⊢ HI (fun x => a (↑s k) x * b (↑t k) x) (M (↑s k) (↑t k)) -/ exact h _ _
    --> e : ¬k = i
    · simp only [if_neg e]; /-> ⊢ HI (fun x => f (↑s k) x * f (↑t k) x) (if ↑s k = ↑t k then 1 else 0) -/ exact O _ _ ((s.2 k).trans (t.2 k).symm)
  refine (HI.pi T).cg (fun _ => prod_mul_distrib) ?_
  --> ⊢ (∏ i_1, if i_1 = i then M (↑s i_1) (↑t i_1) else if ↑s i_1 = ↑t i_1 then 1 else 0) = if s = t then M (↑s i) (↑s i) else 0
  by_cases e : s=t
  --> e : s = t
  · simp [e]
  --> e : ¬s = t
  obtain ⟨k,p,q⟩ : ∃ k, k≠i ∧ s.1 k≠t.1 k := by by_contra! c; /-> c : ∀ (k : Fin n), k ≠ i → ↑s k = ↑t k  ⊢ False -/ exact e (pe1 i c)
  rw [if_neg e]; /-> ⊢ (∏ i_1, if i_1 = i then M (↑s i_1) (↑t i_1) else if ↑s i_1 = ↑t i_1 then 1 else 0) = 0 -/ exact prod_eq_zero (mem_univ k) (by simp [p,q])
lemma Sl2 {i j} (ne : i≠j) {W : Fin n → Fin n → Fin n → Fin n → ℝ} (h : ∀ p q r s, HI (fun x : Space×Space => f p x.1*f q x.1*(f r x.2*f s x.2)/‖x.1-x.2‖) (W p q r s)) :
    HI (fun x => Sl L (fun _ => f) x^2/‖x i-x j‖) (∑ s : LG L, (W (s.1 i) (s.1 i) (s.1 j) (s.1 j)-if L i=L j then W (s.1 i) (s.1 j) (s.1 j) (s.1 i) else 0)) := by
  obtain ⟨e,m,e1,e2⟩ := split2 ![i,j] (by intro a b; /-> a b : Fin (Nat.succ 0).succ  ⊢ ![i, j] a = ![i, j] b → a = b -/ fin_cases a <;> fin_cases b <;> simp [ne,ne.symm])
  --> e : (Fin (Nat.succ 0).succ → Space) × ({ k // ¬∃ i_1, ![i, j] i_1 = k } → Space) ≃ᵐ (Fin n → Space)
  --> m : MeasurePreserving (⇑e) volume volume
  --> e1 : ∀ (p : (Fin (Nat.succ 0).succ → Space) × ({ k // ¬∃ i_1, ![i, j] i_1 = k } → Space)) (i_1 : Fin (Nat.succ 0).succ), e p (![i, j] i_1) = p.1 i_1
  --> e2 : ∀ (p : (Fin (Nat.succ 0).succ → Space) × ({ k // ¬∃ i_1, ![i, j] i_1 = k } → Space)) (k : { k // ¬∃ i_1, ![i, j] i_1 = k }), e p ↑k = p.2 k
  have mem (k) : (¬∃ a, ![i,j] a=k) ↔ k≠i ∧ k≠j := by simp [Fin.exists_fin_two,eq_comm]
  have P (g : Fin n → ℝ) : ∏ k, g k=g i*g j*∏ k : {k // ¬∃ a, ![i,j] a=k}, g k := by
    rw [← prod_mul_prod_compl {i,j},prod_pair ne]; /-> ⊢ g i * g j * ∏ i ∈ {i, j}ᶜ, g i = g i * g j * ∏ k, g ↑k -/ exact congrArg _ (prod_subtype _ (fun k => by rw [mem]; simp) g)
  have T (s t : LG L) : HI (fun x : Cf n => (∏ k, f (s.1 k) (x k))/‖x i-x j‖*∏ k, f (t.1 k) (x k)) (if ∀ k, k≠i → k≠j → s.1 k=t.1 k then W (s.1 i) (t.1 i) (s.1 j) (t.1 j) else 0) := by
    have a := (h (s.1 i) (t.1 i) (s.1 j) (t.1 j)).comp (volume_preserving_finTwoArrow Space)
    --> a : HI (fun y => f (↑s i) (MeasurableEquiv.finTwoArrow y).1 * f (↑t i) (MeasurableEquiv.finTwoArrow y).1 * (f (↑s j) (MeasurableEquiv.finTwoArrow y).2 * f (↑t j) (MeasurableEquiv.finTwoArrow y).2) / ‖(MeasurableEquiv.finTwoArrow y).1 - (MeasurableEquiv.finTwoArrow y).2‖) (W (↑s i) (↑t i) (↑s j) (↑t j))
    have b := HI.pi fun k : {k // ¬∃ a, ![i,j] a=k} => O _ _ ((s.2 k).trans (t.2 k).symm)
    --> b : HI (fun x => ∏ i_1, f (↑s ↑i_1) (x i_1) * f (↑t ↑i_1) (x i_1)) (∏ i_1, if ↑s ↑i_1 = ↑t ↑i_1 then 1 else 0)
    refine ((a.mp b).comp m.symm).cg (fun x => ?_) ?_
    --> x : Fin n → Space
    --> ⊢ f (↑s i) (MeasurableEquiv.finTwoArrow (e.symm x).1).1 * f (↑t i) (MeasurableEquiv.finTwoArrow (e.symm x).1).1 * (f (↑s j) (MeasurableEquiv.finTwoArrow (e.symm x).1).2 * f (↑t j) (MeasurableEquiv.finTwoArrow (e.symm x).1).2) / ‖(MeasurableEquiv.finTwoArrow (e.symm x).1).1 - (MeasurableEquiv.finTwoArrow (e.symm x).1).2‖ * ∏ i_1, f (↑s ↑i_1) ((e.symm x).2 i_1) * f (↑t ↑i_1) ((e.symm x).2 i_1) = …
    · obtain ⟨p,rfl⟩ := e.surjective x
      --> p : (Fin (Nat.succ 0).succ → Space) × ({ k // ¬∃ i_1, ![i, j] i_1 = k } → Space)  ⊢ (long)
      have u : e p i=_ := e1 p 0
      --> u : e p i = p.1 0  ⊢ (long)
      have v : e p j=_ := e1 p 1
      --> v : e p j = p.1 1  ⊢ (long)
      rw [P,P]; simp only [e.symm_apply_apply,e2,u,v,prod_mul_distrib,MeasurableEquiv.finTwoArrow_apply]; /-> ⊢ f (↑s i) (p.1 0) * f (↑t i) (p.1 0) * (f (↑s j) (p.1 1) * f (↑t j) (p.1 1)) / ‖p.1 0 - p.1 1‖ * ((∏ x, f (↑s ↑x) (p.2 x)) * ∏ x, f (↑t ↑x) (p.2 x)) = (f (↑s i) (p.1 0) * f (↑s j) (p.1 1) * ∏ x, f (↑s ↑x) (p.2 x)) / ‖p.1 0 - p.1 1‖ * (f (↑t i) (p.1 0) * f (↑t j) (p.1 1) * ∏ x, f (↑t ↑x) (p.2 x)) -/ ring
    --> ⊢ (W (↑s i) (↑t i) (↑s j) (↑t j) * ∏ i_1, if ↑s ↑i_1 = ↑t ↑i_1 then 1 else 0) = if … then W (↑s i) (↑t i) (↑s j) (↑t j) else 0
    · rw [prod_boole,mul_ite,mul_one,mul_zero]; /-> ⊢ (if ∀ i_1 ∈ univ, ↑s ↑i_1 = ↑t ↑i_1 then W (↑s i) (↑t i) (↑s j) (↑t j) else 0) = … -/ simp only [Subtype.forall,mem_univ,true_imp_iff,mem,and_imp]
  refine (HI.bil univ univ sgg sgg fun s _ t _ => T s t).cg (fun x => ?_) (sum_congr rfl fun s _ => ?_)
  --> x : Cf n
  --> ⊢ (∑ i_1, sgg i_1 * ((∏ k, f (↑i_1 k) (x k)) / ‖x i - x j‖)) * ∑ j, sgg j * ∏ k, f (↑j k) (x k) = …
  · simp only [← mul_div_assoc,← sum_div,Sl]; /-> ⊢ (∑ i, sgg i * ∏ k, f (↑i k) (x k)) / ‖x i - x j‖ * ∑ j, sgg j * ∏ k, f (↑j k) (x k) = (∑ j, sgg j * ∏ k, f (↑j k) (x k)) ^ 2 / ‖x i - x j‖ -/ ring
  --> s : ↥(LG L);  x✝ : s ∈ univ
  --> ⊢ (∑ j_1, sgg s * sgg j_1 * if ∀ (k : Fin n), k ≠ i → k ≠ j → ↑s k = ↑j_1 k then W (↑s i) (↑j_1 i) (↑s j) (↑j_1 j) else 0) = W (↑s i) (↑s i) (↑s j) (↑s j) - …
  have C (t : LG L) (d : t≠s) (c : ∀ k, k≠i → k≠j → s.1 k=t.1 k) : ∃ l : L i=L j, t=s*swp l := by
    have u : t.1 i≠s.1 i := fun q => d (pe1 j (by clear * - c q; /-> q : ↑t i = ↑s i  ⊢ ∀ (k : Fin n), k ≠ j → ↑t k = ↑s k -/ grind))
    obtain ⟨k,q⟩ := s.1.surjective (t.1 i)
    --> k : Fin n;  q : ↑s k = ↑t i
    have z := t.1.injective.eq_iff (a:=k) (b:=i)
    --> z : ↑t k = ↑t i ↔ k = i
    have v : s.1 j=t.1 i := by clear * - c q z u; grind
    refine ⟨by rw [← t.2 i,← v,s.2 j],pe1 j fun k w => ?_⟩
    --> q : ↑s k✝ = ↑t i;  z : ↑t k✝ = ↑t i ↔ k✝ = i;  w : k ≠ j  ⊢ ↑t k = ↑(s * swp ⋯) k
    change _=s.1 (Equiv.swap i j k); clear * - c v w; /-> ⊢ ↑t k = ↑s ((Equiv.swap i j) k) -/ grind
  by_cases l : L i=L j
  --> l : L i = L j
  · have w (k) : (s*swp l).1 k=s.1 (Equiv.swap i j k) := rfl
    rw [Fintype.sum_eq_add s (s*swp l) (fun q => ne (by have := w i; rw [← q] at this; simpa using this)) fun t q => by rw [if_neg fun c => q.2 (C t q.1 c).2,mul_zero]]
    --> ⊢ ((sgg s * sgg s * if ∀ (k : Fin n), k ≠ i → k ≠ j → ↑s k = ↑s k then W (↑s i) (↑s i) (↑s j) (↑s j) else 0) + sgg s * sgg (s * swp l) * if ∀ (k : Fin n), k ≠ i → k ≠ j → ↑s k = ↑(s * swp l) k then W (↑s i) (↑(s * swp l) i) (↑s j) (↑(s * swp l) j) else 0) = …
    rw [if_pos fun _ _ _ => rfl,if_pos fun k a b => by rw [w,Equiv.swap_apply_of_ne_of_ne a b],w,w,sgs l ne]
    --> ⊢ sgg s * sgg s * W (↑s i) (↑s i) (↑s j) (↑s j) + sgg s * -sgg s * W (↑s i) (↑s ((Equiv.swap i j) i)) (↑s j) (↑s ((Equiv.swap i j) j)) = …
    simp [sg2,l,sub_eq_add_neg]
  --> l : ¬L i = L j
  · rw [Fintype.sum_eq_single s fun t q => by rw [if_neg fun c => l (C t q c).1,mul_zero]]; /-> ⊢ (sgg s * sgg s * if ∀ (k : Fin n), k ≠ i → k ≠ j → ↑s k = ↑s k then W (↑s i) (↑s i) (↑s j) (↑s j) else 0) = … -/ simp [sg2,l]
end

end
section

def CI (F : ℝ → Cf 22 → ℝ) := ∃ A : ℝ → ℝ, Continuous A ∧ ∀ t, HI (F t) (A t)
lemma CI.b {u g : Cf 22 → ℝ} (h : Te u) (k : Integrable g) : CI fun t x => u (t • x)*g x := by
  obtain ⟨C,c⟩ := h.k.exists_bound_of_continuous h.c
  --> C : ℝ;  c : ∀ (x : Cf 22), ‖u x‖ ≤ C
  have := h.c
  --> this : Continuous u
  have I (t : ℝ) : Integrable fun x => u (t • x)*g x := k.bdd_mul (Continuous.aestronglyMeasurable (by fun_prop)) (ae_of_all _ fun _ => c _)
  exact ⟨_,continuous_of_dominated (fun t => (I t).1) (fun t => ae_of_all _ fun x => norm_mul_le_of_le (c _) le_rfl) (k.norm.const_mul C) (ae_of_all _ fun x => by fun_prop),fun t => .of (I t)⟩
lemma CI.add {f g} : CI f → CI g → CI fun t x => f t x+g t x := fun ⟨_,a,b⟩ ⟨_,c,d⟩ => ⟨_,a.add c,fun t => (b t).add (d t)⟩
lemma CI.mul {f} (h : CI f) (c : ℝ → ℝ) (k : Continuous c := by fun_prop) : CI fun t x => c t*f t x := let ⟨_,a,b⟩ := h; ⟨_,k.mul a,fun t => (b t).mul _⟩
lemma CI.sum {n} {f : Fin n → _} (h : ∀ i, CI (f i)) : CI fun t x => ∑ i, f i t x := by
  choose A a b using h; /-> A : Fin n → ℝ → ℝ;  a : ∀ (i : Fin n), Continuous (A i);  b : ∀ (i : Fin n) (t : ℝ), HI (f i t) (A i t) -/ exact ⟨_,continuous_finset_sum univ fun i _ => a i,fun t => HI.sum _ fun i _ => b i t⟩
lemma cutoff {f : Cf 22 → ℝ} {N U E} (s : Sm f) (al : particles.Allowed f) (hN : HI (fun x => f x^2) N) (p : 0<N)
    (d : ∀ i k, Integrable fun x => D (Pi.single i (ev k)) f x^2) (v : Integrable fun x => particles.potential x*f x^2)
    (e : particles.energy f=N*U) (H : ∀ g, particles.IsState g → E≤particles.energy g) : E≤U := by
  obtain ⟨b,tb,b0,bs⟩ : ∃ b : Cf 22 → ℝ, Te b ∧ b 0=1 ∧ ∀ (s : Equiv.Perm (Fin 22)) x, b (x ∘ s)=b x := by
    let B : ContDiffBump (0:Space) := ⟨1,2,one_pos,one_lt_two⟩
    refine ⟨fun x => ∏ i, B (x i),⟨contDiff_prod fun i _ => B.contDiff.comp (by fun_prop),.intro (isCompact_univ_pi fun _ => B.hasCompactSupport) fun x h => ?_⟩,prod_eq_one fun _ _ => B.one_of_mem_closedBall (by simp [B]),fun s x => Equiv.prod_comp s fun i => B (x i)⟩
    --> x : Cf 22;  h : x ∉ Set.univ.pi fun x => tsupport ↑B  ⊢ ∏ i, ↑B (x i) = 0
    obtain ⟨i,h⟩ := not_forall.1 (mt Set.mem_univ_pi.2 h)
    --> i : Fin 22;  h : x i ∉ tsupport ↑B
    exact prod_eq_zero (mem_univ i) (image_eq_zero_of_notMem_tsupport h)
  let g (t : ℝ) (x) := b (t • x)*f x
  have sb (t : ℝ) : Sm fun x : Cf 22 => b (t • x) := tb.s.comp (by fun_prop)
  have bb := tb.mul tb.s
  --> bb : Te fun x => b x * b x
  have K (i k) : CI fun t x => D (Pi.single i (ev k)) (g t) x^2 := by
    have d := d i k
    --> d : Integrable (fun x => D (Pi.single i (ev k)) f x ^ 2) volume
    generalize (Pi.single i (ev k) : Cf 22)=w at *
    --> w : Fin 22 → Space;  d : Integrable (fun x => D w f x ^ 2) volume  ⊢ CI fun t x => D w (g t) x ^ 2
    have I := (ipI2 ((memLp_two_iff_integrable_sq s.continuous.aestronglyMeasurable).2 hN.i) ((memLp_two_iff_integrable_sq (s.d w).continuous.aestronglyMeasurable).2 d)).i
    --> I : Integrable (fun x => f x * D w f x) volume
    have e (t : ℝ) (x) : D w (fun x => b (t • x)) x=t*D w b (t • x) := by simp [D,fderiv_comp_smul]
    convert (((CI.b ((tb.d w).mul (tb.d w).s) hN.i).mul (·^2)).add ((CI.b ((tb.d w).mul tb.s) I).mul (2*·))).add (CI.b bb d) using 1
    --> ⊢ (fun t x => D w (g t) x ^ 2) = fun t x => t ^ 2 * (D w b (t • x) * D w b (t • x) * f x ^ 2) + 2 * t * (b (t • x) * D w b (t • x) * (f x * D w f x)) + b (t • x) * b (t • x) * D w f x ^ 2
    ext t x; simp only [g]; rw [Dmul (sb t) s,e]; /-> t : ℝ;  x : Cf 22  ⊢ (t * D w b (t • x) * f x + b (t • x) * D w f x) ^ 2 = … -/ ring
  obtain ⟨A,cA,hA⟩ := (CI.sum fun i => (CI.sum (K i)).mul (fun _ => (2*mas i)⁻¹)).add (CI.b bb v)
  --> A : ℝ → ℝ;  cA : Continuous A
  --> hA : ∀ (t : ℝ), HI ((fun t x => ∑ i, (2 * mas ↑i)⁻¹ * ∑ i_1, D (Pi.single i (ev i_1)) (g t) x ^ 2 + b (t • x) * b (t • x) * (particles.potential x * f x ^ 2)) t) (A t)
  obtain ⟨B,cB,hB⟩ := CI.b bb hN.i
  --> B : ℝ → ℝ;  cB : Continuous B
  --> hB : ∀ (t : ℝ), HI ((fun t x => b (t • x) * b (t • x) * f x ^ 2) t) (B t)
  have B0 : B 0=N := by rw [← (hB 0).e,← hN.e]; /-> ⊢ ∫ (x : Cf 22), (fun t x => b (t • x) * b (t • x) * f x ^ 2) 0 x = ∫ (x : Cf 22), f x ^ 2 -/ simp [b0]
  have A0 : A 0=N*U := by rw [← (hA 0).e,← e]; /-> ⊢ ∫ (x : Cf 22), (fun t x => ∑ i, (2 * mas ↑i)⁻¹ * ∑ i_1, D (Pi.single i (ev i_1)) (g t) x ^ 2 + b (t • x) * b (t • x) * (particles.potential x * f x ^ 2)) 0 x = particles.energy f -/ simp only [Particles.energy,kinE,Kn,g,zero_smul,b0,one_mul]
  have l := (cA.tendsto 0).div (cB.tendsto 0) (B0 ▸ p.ne')
  --> l : Filter.Tendsto (A / B) (nhds 0) (nhds (A 0 / B 0))
  rw [A0,B0,mul_div_cancel_left₀ _ p.ne'] at l
  --> l : Filter.Tendsto (A / B) (nhds 0) (nhds U)
  refine ge_of_tendsto (l.mono_left (nhdsWithin_le_nhds (s:={0}ᶜ))) ?_
  --> ⊢ ∀ᶠ (c : ℝ) in nhdsWithin 0 {0}ᶜ, E ≤ (A / B) c
  filter_upwards [self_mem_nhdsWithin,nhdsWithin_le_nhds ((cB.tendsto 0).eventually_const_lt (B0 ▸ p : 0<B 0))] with t (t0 : t≠0) (q : 0<B t)
  --> t : ℝ;  t0 : t ≠ 0;  q : 0 < B t  ⊢ E ≤ (A / B) t
  obtain ⟨c,hc⟩ : ∃ c : ℝ, c^2=(B t)⁻¹ := ⟨_,sq_sqrt (by positivity)⟩
  have tg : Te (g t) := ⟨(sb t).mul s,(tb.k.comp_smul t0).mul_right⟩
  have tc : Te fun x => c*g t x := tg.mul contDiff_const
  refine (H _ ⟨tc.s,tc.k,(allE _).2 fun i j a l x => ?_,(((hB t).mul (c^2)).cg (fun x => by simp only [g]; ring) (by rw [hc,inv_mul_cancel₀ q.ne'])).e⟩).trans_eq (((hA t).mul (c^2)).cg (fun x => ?_) (by rw [hc]; exact inv_mul_eq_div _ _)).e
  --> i j : Fin 22;  a : i ≠ j;  l : lab ↑i = lab ↑j;  x : Fin 22 → Space
  --> ⊢ c * g t (x ∘ ⇑(Equiv.swap i j)) = -(c * g t x)
  · have : b (t • (x ∘ Equiv.swap i j))=_ := bs (Equiv.swap i j) (t • x)
    --> this : b (t • x ∘ ⇑(Equiv.swap i j)) = b (t • x)
    simp only [g,this,(allE f).1 al i j a l]; /-> ⊢ c * (b (t • x) * -f x) = -(c * (b (t • x) * f x)) -/ ring
  --> x : Cf 22
  --> ⊢ c ^ 2 * (fun t x => ∑ i, (2 * mas ↑i)⁻¹ * ∑ i_1, D (Pi.single i (ev i_1)) (g t) x ^ 2 + b (t • x) * b (t • x) * (particles.potential x * f x ^ 2)) t x = kinetic particles.mass (fun x => c * g t x) x + particles.potential x * (fun x => c * g t x) x ^ 2
  · simp only [kinE,Kn,Dcm tg.s,mul_pow,← mul_sum,mul_left_comm _ (c^2)]; simp only [g]; /-> ⊢ c ^ 2 * (∑ x_1, (2 * mas ↑x_1)⁻¹ * ∑ x_2, D (Pi.single x_1 (ev x_2)) (fun x => b (t • x) * f x) x ^ 2 + …) = c ^ 2 * ∑ x_1, (2 * mas ↑x_1)⁻¹ * ∑ x_2, D (Pi.single x_1 (ev x_2)) (fun x => b (t • x) * f x) x ^ 2 + c ^ 2 * (particles.potential x * (b (t • x) * f x) ^ 2) -/ ring
lemma upper (F : Facts) {E} (H : ∀ g, particles.IsState g → E≤particles.energy g) : E≤UU := by
  let L (i : Fin 22) := lab i
  let f (i : Fin 22) := orb i
  have O (i j) (h : L i=L j) : HI (fun x => f i x*f j x) (if i=j then 1 else 0) := by simpa only [Fin.val_inj] using orbS F i.2 j.2 h
  obtain ⟨sm,d⟩ := SlD (L:=L) (f:=f) fun i => (orbH F i).s
  --> sm : ContDiff ℝ (↑⊤) (Sl L fun x => f)
  --> d : ∀ (i : Fin 22) (v : Space), D (Pi.single i v) (Sl L fun x => f) = Sl L fun k => if k = i then fun p => D v (f p) else f
  let P := Sl L fun _ => f
  have N : HI (fun x => P x^2) (∑ s : LG L, 1) := (Sl1 O 0 (a:=f) (b:=f) fun p q => ipI (orbH F p).l (orbH F q).l).cg (fun x => by simp only [ite_self,sq,P]) (sum_congr rfl fun s _ => (O _ _ rfl).e.trans (if_pos rfl))
  have K (i k) : HI (fun x => D (Pi.single i (ev k)) P x^2) _ := (Sl1 O i fun p q => ipI ((orbH F p).d k) ((orbH F q).d k)).cg (fun x => by simp only [P,d,sq]; rfl) rfl
  --> K : ∀ (i : Fin 22) (k : Fin 3), HI (fun x => D (Pi.single i (ev k)) P x ^ 2) (∑ s, ip (D (ev k) (orb ↑(↑s i))) (D (ev k) (orb ↑(↑s i))))
  have V (i) (z : Space) : HI (fun x => P x^2/‖x i-z‖) (∑ s : LG L, oV (s.1 i) (z 0) (z 1) (z 2)) :=
    (Sl1 O i (a:=fun p y => f p y/‖y-z‖) (b:=f) fun p q => orbV (j:=q) F p z).cg (fun x => by rw [SlV]; simp only [ite_self,P]; ring) (sum_congr rfl fun _ _ => rfl)
  let W (i j : ℕ) := if i=j then 0 else chg i*chg j/2*(uW i i j j-if lab i=lab j then uW i j j i else 0)
  have ls (s : LG L) (i : Fin 22) : lab (s.1 i)=lab i := s.2 i
  have cm (s : LG L) (i : Fin 22) : chg (s.1 i)=chg i ∧ mas (s.1 i)=mas i := by
    have t (i) : i<16 ↔ lab i<2 := by unfold lab; /-> ⊢ i < 16 ↔ (if i < 8 then 0 else if i < 16 then 1 else if i < 19 then 2 else 3) < 2 -/ split_ifs <;> omega
    simp only [chg,mas,t,ls,and_self]
  have C (i j : Fin 22) : HI (fun x => chg i*chg j/‖x i-x j‖*(P x^2/2)) (∑ s : LG L, W (s.1 i) (s.1 j)) := by
    obtain rfl|h := eq_or_ne i j
    --> ⊢ HI (fun x => chg ↑i * chg ↑i / ‖x i - x i‖ * (P x ^ 2 / 2)) (∑ s, W ↑(↑s i) ↑(↑s i))
    · exact (N.mul 0).cg (by simp) (by simp only [W,if_true,sum_const_zero,zero_mul])
    --> h : i ≠ j
    exact ((Sl2 O h fun p q r s => orbW F p q r s).mul (chg i*chg j/2)).cg (fun x => by simp only [P]; ring) (by simp only [L,W,mul_sum,cm,ls,Fin.val_inj,EmbeddingLike.apply_eq_iff_eq,h,if_false])
  have Q : HI (fun x => particles.potential x*P x^2) _ := (((HI.sum univ fun i _ => ((V i B1).add (V i B2)).mul (5*chg i)).add (HI.sum univ fun i _ => HI.sum univ fun j _ => C i j)).add (N.mul (25/DD))).cg (fun x => by
    --> x : Cf 22
    --> ⊢ ∑ i, 5 * chg ↑i * (P x ^ 2 / ‖x i - B1‖ + P x ^ 2 / ‖x i - B2‖) + ∑ i, ∑ i_1, chg ↑i * chg ↑i_1 / ‖x i - x i_1‖ * (P x ^ 2 / 2) + 25 / DD * P x ^ 2 = particles.potential x * P x ^ 2
    have t (i : Fin 22) : 5*chg i*(P x^2/‖x i-B1‖+P x^2/‖x i-B2‖)=(chg i*5/‖x i-B1‖+chg i*5/‖x i-B2‖)*P x^2 := by ring
    simp only [t,← sum_mul]
    --> ⊢ (∑ i, (chg ↑i * 5 / ‖x i - B1‖ + chg ↑i * 5 / ‖x i - B2‖)) * P x ^ 2 + (∑ i, ∑ i_1, chg ↑i * chg ↑i_1 / ‖x i - x i_1‖) * (P x ^ 2 / 2) + 25 / DD * P x ^ 2 = particles.potential x * P x ^ 2
    rw [tri (fun i j : Fin 22 => chg i*chg j/‖x i-x j‖) fun i j => by simp only [mul_comm,norm_sub_rev],potE]
    --> ⊢ … + (∑ i, chg ↑i * chg ↑i / ‖x i - x i‖ + 2 * ∑ i, ∑ j < i, chg ↑i * chg ↑j / ‖x i - x j‖) * (P x ^ 2 / 2) + 25 / DD * P x ^ 2 = (∑ i, (∑ j < i, chg ↑i * chg ↑j / ‖x i - x j‖ + (chg ↑i * 5 / ‖x i - B1‖ + chg ↑i * 5 / ‖x i - B2‖)) + 25 / DD) * P x ^ 2
    simp only [sub_self,norm_zero,div_zero,sum_const_zero,sum_add_distrib]; ring) rfl
  --> Q : HI (fun x => particles.potential x * P x ^ 2) (∑ i, 5 * chg ↑i * (∑ s, oV (↑(↑s i)) (B1.ofLp 0) (B1.ofLp 1) (B1.ofLp 2) + ∑ s, oV (↑(↑s i)) (B2.ofLp 0) (B2.ofLp 1) (B2.ofLp 2)) + ∑ i, ∑ i_1, ∑ s, W ↑(↑s i) ↑(↑s i_1) + 25 / DD * ∑ s, 1)
  refine cutoff sm ((allE _).2 fun i j a l x => SlA l a x) N (sum_pos (fun _ _ => one_pos) univ_nonempty) (fun i k => (K i k).i) Q.i ?_ H
  --> ⊢ particles.energy (Sl L fun x => f) = (∑ s, 1) * UU
  have T (i) : HI (Kn P i) (∑ s : LG L, oT (s.1 i)) := (HI.sum univ fun k _ => K i k).cg (fun _ => rfl) (sum_comm.trans (sum_congr rfl fun s _ => orbT F _))
  refine (((HI.sum univ fun i _ => (T i).mul (2*mas i)⁻¹).add Q).cg (fun x => by rw [kinE]) ?_).e
  --> ⊢ ∑ i, (2 * mas ↑i)⁻¹ * ∑ s, oT ↑(↑s i) + (∑ i, 5 * chg ↑i * (∑ s, oV (↑(↑s i)) (B1.ofLp 0) (B1.ofLp 1) (B1.ofLp 2) + ∑ s, oV (↑(↑s i)) (B2.ofLp 0) (B2.ofLp 1) (B2.ofLp 2)) + ∑ i, ∑ i_1, ∑ s, W ↑(↑s i) ↑(↑s i_1) + 25 / DD * ∑ s, 1) = (∑ s, 1) * UU
  have u (s : LG L) : ∑ i : Fin 22, (2*mas i)⁻¹*oT (s.1 i)+(∑ i : Fin 22, 5*chg i*(oV (s.1 i) (B1 0) (B1 1) (B1 2)+oV (s.1 i) (B2 0) (B2 1) (B2 2))+∑ i, ∑ j, W (s.1 i) (s.1 j)+25/DD*1)=1*UU := by
    have : UU=∑ i∈range 22, (oT i/(2*mas i)+5*chg i*(oV i (B1 0) (B1 1) (B1 2)+oV i (B2 0) (B2 1) (B2 2))+∑ j∈range 22, W i j)+25/DD := by
      first | rfl | norm_num [UU,W,B1,B2,Matrix.cons_val_two]
    have w (i) := Equiv.sum_comp s.1 fun j => W i j
    --> w : ∀ (i : ℕ), ∑ i_1, W i ↑(↑s i_1) = ∑ i_1, W i ↑i_1
    rw [this,sum_range,one_mul]; conv_rhs => rw [← Equiv.sum_comp s.1]
    --> ⊢ … = ∑ i, (oT ↑(↑s i) / (2 * mas ↑(↑s i)) + 5 * chg ↑(↑s i) * (oV (↑(↑s i)) (B1.ofLp 0) (B1.ofLp 1) (B1.ofLp 2) + oV (↑(↑s i)) (B2.ofLp 0) (B2.ofLp 1) (B2.ofLp 2)) + ∑ j ∈ range 22, W (↑(↑s i)) j) + 25 / DD
    simp only [w,cm,sum_range,sum_add_distrib,inv_mul_eq_div]; /-> ⊢ ∑ x, oT ↑(↑s x) / (2 * mas ↑x) + (∑ x, 5 * chg ↑x * (oV (↑(↑s x)) (B1.ofLp 0) (B1.ofLp 1) (B1.ofLp 2) + oV (↑(↑s x)) (B2.ofLp 0) (B2.ofLp 1) (B2.ofLp 2)) + ∑ x, ∑ i, W ↑(↑s x) ↑i + 25 / DD * 1) = ∑ x, oT ↑(↑s x) / (2 * mas ↑x) + ∑ x, 5 * chg ↑x * (oV (↑(↑s x)) (B1.ofLp 0) (B1.ofLp 1) (B1.ofLp 2) + oV (↑(↑s x)) (B2.ofLp 0) (B2.ofLp 1) (B2.ofLp 2)) + ∑ x, ∑ i, W ↑(↑s x) ↑i + 25 / DD -/ ring
  rw [sum_mul]; refine Eq.trans ?_ (sum_congr rfl fun s _ => u s)
  --> ⊢ … = ∑ s, (∑ i, (2 * mas ↑i)⁻¹ * oT ↑(↑s i) + (∑ i, 5 * chg ↑i * (oV (↑(↑s i)) (B1.ofLp 0) (B1.ofLp 1) (B1.ofLp 2) + oV (↑(↑s i)) (B2.ofLp 0) (B2.ofLp 1) (B2.ofLp 2)) + ∑ i, ∑ j, W ↑(↑s i) ↑(↑s j) + 25 / DD * 1))
  simp only [mul_add,sum_add_distrib,mul_sum,sum_comm (s:=(univ : Finset (Fin 22))) (t:=(univ : Finset (LG L)))]
lemma both (F : Facts) : LL≤quantity ∧ quantity≤UU := by
  have l : LL∈lowerBounds (particles.energy '' {f | particles.IsState f}) := by rintro _ ⟨f,h,rfl⟩; /-> f : (Fin 22 → Space) → ℝ;  h : f ∈ {f | particles.IsState f}  ⊢ LL ≤ particles.energy f -/ exact lower F f h
  refine ⟨le_csInf ?_ l,upper F fun g h => csInf_le ⟨_,l⟩ ⟨g,h,rfl⟩⟩
  --> ⊢ (particles.energy '' {ψ | particles.IsState ψ}).Nonempty
  by_contra c
  --> c : ¬(particles.energy '' {ψ | particles.IsState ψ}).Nonempty  ⊢ False
  linarith [upper F (E:=UU+1) fun g h => (c ⟨_,g,h,rfl⟩).elim]

end
theorem main : Facts → Claim (-86.451042) ∧ ¬Claim (-52.499568) := by
  intro F
  --> F : Facts
  have a := F.2.2.2.2.2.2.2.2.2.2.2.2.2.2.1
  --> a : -86.451042 ≤ LL
  have b := F.2.2.2.2.2.2.2.2.2.2.2.2.2.2.2.2.2.1
  --> b : UU < -52.499568
  obtain ⟨c,d⟩ := both F
  --> c : LL ≤ quantity;  d : quantity ≤ UU
  unfold Claim
  --> ⊢ -86.451042 ≤ quantity ∧ ¬-52.499568 ≤ quantity
  constructor
  --> ⊢ -86.451042 ≤ quantity
  · linarith
  --> ⊢ ¬-52.499568 ≤ quantity
  · intro h; /-> h : -52.499568 ≤ quantity  ⊢ False -/ linarith
```
